# The exchange energy of the dense electron gas: bounds proved in Lean

## Problem

I want a rigorous lower bound on the coefficient c in the high-density expansion E = E₀ + c/r_s + o(1/r_s) of the ground-state energy per electron of the unpolarized electron gas, in hartree. Here r_s is the Wigner–Seitz radius in bohr, and E₀ = (3/10)(9π/4)^(2/3)/r_s² is the energy of free electrons. The electrons are nonrelativistic, have spin 1/2 and repel as 1/r, and a rigid, uniform positive background makes the system neutral. The energy includes the background's own. The background fills a cube with hard walls that holds n³ electrons, in the limit of large n. That limit is taken before r_s goes to 0. The known value is Dirac's exchange coefficient, −(3/4π)(9π/4)^(1/3) = -0.458165293283143, on which the local density approximation is built.

## Result

The exact value is -0.45816529328314289347555448505170232367524318312815642458503958595244445025858… The proved lower and upper bounds agree to 1299999 decimal places. The bounds differ by 2.2e-1300000 of the size of the lower one. The known value quoted above is only approximate.

## The claim in Lean 4

```lean
import Mathlib

open MeasureTheory

abbrev Space := EuclideanSpace ℝ (Fin 3)

/-- The share of the electrons that have spin up. -/
noncomputable def share : ℝ := 0.5

/-- `ψ` is a normalised state of `N` electrons, of which the first `up` have spin up. -/
def IsState (N up : ℕ) (ψ : (Fin N → Space) → ℝ) : Prop :=
  ContDiff ℝ (⊤ : ℕ∞) ψ ∧ HasCompactSupport ψ ∧
    (∀ i j : Fin N, i ≠ j → (i.val < up ↔ j.val < up) → ∀ x, ψ (x ∘ Equiv.swap i j) = -ψ x) ∧
    ∫ x, ψ x ^ 2 = 1

noncomputable def kinetic {N : ℕ} (ψ : (Fin N → Space) → ℝ) : ℝ :=
  1 / 2 * ∫ x, ∑ i, ∑ k, fderiv ℝ ψ x (Pi.single i (EuclideanSpace.single k 1)) ^ 2

/-- The mean energy of `ψ`, if particles at `x` have the potential energy `V x`. -/
noncomputable def energy {N : ℕ} (V ψ : (Fin N → Space) → ℝ) : ℝ :=
  kinetic ψ + ∫ x, V x * ψ x ^ 2

/-- The side of a cube that holds one electron on average. -/
noncomputable def side (rs : ℝ) : ℝ := (4 * Real.pi / 3) ^ (1 / 3 : ℝ) * rs

/-- The edges of a cell, which has one electron and a unit of uniform positive charge. -/
noncomputable def edge (rs : ℝ) : Fin 3 → Space :=
  ![!₂[side rs, 0, 0], !₂[0, side rs, 0], !₂[0, 0, side rs]]

/-- The electric potential at `r` of the positive charge in `n` cells along each edge. -/
noncomputable def background (rs : ℝ) (n : ℕ) (r : Space) : ℝ :=
  ∫ t in Set.Icc (0 : Fin 3 → ℝ) (fun _ => n), 1 / ‖r - ∑ k, t k • edge rs k‖

/-- The Coulomb energy of electrons at `x` and of that positive charge. -/
noncomputable def coulomb (rs : ℝ) {N : ℕ} (n : ℕ) (x : Fin N → Space) : ℝ :=
  (∑ i, ∑ j ∈ Finset.Iio i, 1 / ‖x i - x j‖) - (∑ i, background rs n (x i)) +
    (∫ t in Set.Icc (0 : Fin 3 → ℝ) (fun _ => n), background rs n (∑ k, t k • edge rs k)) / 2

/-- `ψ` is a state of `n ^ 3` electrons that stay within the cube of positive charge. -/
def IsGas (rs : ℝ) (n up : ℕ) (ψ : (Fin (n ^ 3) → Space) → ℝ) : Prop :=
  IsState (n ^ 3) up ψ ∧ ∀ x, ψ x ≠ 0 → ∀ i k, x i k ∈ Set.Icc 0 (side rs * n)

/-- The energy per electron of free electrons. -/
noncomputable def fermiGas (rs : ℝ) : ℝ :=
  3 / 10 * (9 * Real.pi / 2) ^ (2 / 3 : ℝ) *
    (share ^ (5 / 3 : ℝ) + (1 - share) ^ (5 / 3 : ℝ)) / rs ^ 2

/-- At every high enough density, and then at every large enough size, every state's energy per
electron is at least that of free electrons plus `bound / rs`, where `rs` is the Wigner–Seitz radius. -/
def Claim (bound : ℝ) : Prop :=
  ∃ small : ℝ, 0 < small ∧ ∀ rs ∈ Set.Ioo 0 small, ∀ᶠ n : ℕ in Filter.atTop,
    ∀ ψ, IsGas rs n ⌊share * n ^ 3⌋₊ ψ →
      n ^ 3 * (fermiGas rs + bound / rs) ≤ energy (coulomb rs n) ψ
```

No numerical facts are assumed, so `Facts` below is just `True`.

## Proof

Comments that start with `-->` or `/->` are Lean's own output: what is new in the first goal and its hypotheses before the next tactic, apart from very long entries. In them, … is a subterm that hasn't changed since that goal or hypothesis was last shown.

```lean
set_option synthInstance.maxHeartbeats 200000
set_option autoImplicit false

/-! Plane waves, square-integrable functions and changes of variables. -/
noncomputable section
open MeasureTheory Real Filter Topology Function ComplexConjugate
open scoped ENNReal FourierTransform
namespace EG

abbrev Cfg (N : ℕ) := Fin N → Space

def ex (a : ℝ) : ℂ := Complex.exp (↑(-2 * π * a) * Complex.I)
lemma ex_add (a b : ℝ) : ex (a + b) = ex a * ex b := by
  unfold ex; rw [← Complex.exp_add]; congr 1; push_cast; ring
@[simp] lemma ex_zero : ex 0 = 1 := by simp [ex]
@[simp] lemma norm_ex (a : ℝ) : ‖ex a‖ = 1 := Complex.norm_exp_ofReal_mul_I _
lemma conj_ex (a : ℝ) : conj (ex a) = ex (-a) := by
  unfold ex; rw [← Complex.exp_conj, map_mul, Complex.conj_ofReal]; /-> ⊢ Complex.exp (↑(-2 * π * a) * (starRingEnd ℂ) Complex.I) = Complex.exp (↑(-2 * π * -a) * Complex.I) -/ simp
@[fun_prop] lemma smooth_ex : ContDiff ℝ (⊤ : ℕ∞) ex := by
  have : ContDiff ℝ (⊤ : ℕ∞) Complex.ofReal := Complex.ofRealCLM.contDiff
  unfold ex; /-> ⊢ ContDiff ℝ ↑⊤ fun a => Complex.exp (↑(-2 * π * a) * Complex.I) -/ fun_prop
@[fun_prop] lemma cont_ex : Continuous ex := smooth_ex.continuous

def pw (q x : Space) : ℂ := ex (inner ℝ x q)
@[simp] lemma norm_pw (q x : Space) : ‖pw q x‖ = 1 := norm_ex _
@[simp] lemma pw_zero (x : Space) : pw 0 x = 1 := by simp [pw]
lemma pw_comm (q x : Space) : pw q x = pw x q := by simp [pw, real_inner_comm]
lemma pw_add (p q x : Space) : pw (p + q) x = pw p x * pw q x := by
  simp [pw, inner_add_right, ex_add]
lemma conj_pw (q x : Space) : conj (pw q x) = pw (-q) x := by simp [pw, conj_ex]
@[fun_prop] lemma cont_pw {α : Type*} [TopologicalSpace α] {f g : α → Space} (hf : Continuous f)
    (hg : Continuous g) : Continuous fun a => pw (f a) (g a) := by unfold pw; /-> ⊢ Continuous[inst✝, _] fun a => ex (inner ℝ (g a) (f a)) -/ fun_prop
@[fun_prop] lemma smooth_pw (q : Space) : ContDiff ℝ (⊤ : ℕ∞) (pw q) :=
  smooth_ex.comp (contDiff_id.inner ℝ contDiff_const)
lemma fourier_pw (f : Space → ℂ) (q : Space) : 𝓕 f q = ∫ x, pw q x * f x := Real.fourier_eq' f q

section
variable {α β : Type*} [MeasureSpace α] [MeasureSpace β] {f g : α → ℂ}
def ip (f g : α → ℂ) : ℂ := ∫ x, conj (f x) * g x
def nn (f : α → ℂ) : ℝ := ∫ x, ‖f x‖ ^ 2
lemma nn_nonneg (f : α → ℂ) : 0 ≤ nn f := integral_nonneg fun _ => by positivity
lemma ip_self (f : α → ℂ) : ip f f = nn f := by
  unfold ip nn; rw [← integral_complex_ofReal]; /-> ⊢ ∫ (x : α), (starRingEnd ℂ) (f x) * f x = ∫ (x : α), ↑(‖f x‖ ^ 2) -/ simp [Complex.conj_mul']
lemma ip_symm (f g : α → ℂ) : ip f g = conj (ip g f) := by
  unfold ip; rw [← integral_conj]; /-> ⊢ ∫ (x : α), (starRingEnd ℂ) (f x) * g x = ∫ (x : α), (starRingEnd ℂ) ((starRingEnd ℂ) (g x) * f x) -/ simp [mul_comm]
lemma ip_int (hf : MemLp f 2) (hg : MemLp g 2) : Integrable fun x => conj (f x) * g x :=
  hf.star.integrable_mul hg
lemma nn_int (hf : MemLp f 2) : Integrable fun x => ‖f x‖ ^ 2 :=
  (memLp_two_iff_integrable_sq_norm hf.1).1 hf
lemma ip_sum {ι : Type*} (s : Finset ι) {u : ι → α → ℂ} (hu : ∀ i, MemLp (u i) 2) (hf : MemLp f 2) :
    ip f (fun x => ∑ i ∈ s, u i x) = ∑ i ∈ s, ip f (u i) := by
  unfold ip; simp only [Finset.mul_sum]
  --> ⊢ ∫ (x : α), ∑ i ∈ s, (starRingEnd ℂ) (f x) * u i x = ∑ i ∈ s, ∫ (x : α), (starRingEnd ℂ) (f x) * u i x
  exact integral_finsetSum _ fun i _ => ip_int hf (hu i)
lemma nn_sum {ι : Type*} (s : Finset ι) {u : ι → α → ℂ} (hu : ∀ i, MemLp (u i) 2) :
    nn (fun x => ∑ i ∈ s, u i x) = ∑ i ∈ s, ∑ j ∈ s, (ip (u i) (u j)).re := by
  rw [← Complex.ofReal_re (nn _), ← ip_self, ip_sum s hu (memLp_finsetSum _ fun i _ => hu i),
    Complex.re_sum]
  --> ⊢ ∑ i ∈ s, (ip (fun a => ∑ i ∈ s, u i a) (u i)).re = ∑ i ∈ s, ∑ j ∈ s, (ip (u i) (u j)).re
  refine Finset.sum_congr rfl fun i _ => ?_
  --> i : ι;  x✝ : i ∈ s  ⊢ (ip (fun a => ∑ i ∈ s, u i a) (u i)).re = ∑ j ∈ s, (ip (u i) (u j)).re
  rw [ip_symm, Complex.conj_re, ip_sum s hu (hu i), Complex.re_sum]
lemma nn_sum_le {ι : Type*} (s : Finset ι) {u : ι → α → ℂ} (hu : ∀ i, MemLp (u i) 2)
    (h : ∀ i ∈ s, ∀ j ∈ s, i ≠ j → (ip (u i) (u j)).re ≤ 0) :
    nn (fun x => ∑ i ∈ s, u i x) ≤ ∑ i ∈ s, nn (u i) := by
  classical
  rw [nn_sum s hu]
  --> ⊢ ∑ i ∈ s, ∑ j ∈ s, (ip (u i) (u j)).re ≤ ∑ i ∈ s, nn (u i)
  refine Finset.sum_le_sum fun i hi => ?_
  --> i : ι;  hi : i ∈ s  ⊢ ∑ j ∈ s, (ip (u i) (u j)).re ≤ nn (u i)
  rw [← Finset.add_sum_erase _ _ hi, ip_self, Complex.ofReal_re, add_le_iff_nonpos_right]
  --> ⊢ ∑ x ∈ s.erase i, (ip (u i) (u x)).re ≤ 0
  exact Finset.sum_nonpos fun j hj => h i hi j (Finset.mem_of_mem_erase hj) (Finset.ne_of_mem_erase hj).symm
lemma ip_le (hf : MemLp f 2) (hg : MemLp g 2) {c : ℝ} (hc : 0 ≤ c) :
    2 * c * (ip f g).re ≤ c ^ 2 * nn f + nn g := by
  unfold ip nn
  --> ⊢ 2 * c * (∫ (x : α), (starRingEnd ℂ) (f x) * g x).re ≤ (c ^ 2 * ∫ (x : α), ‖f x‖ ^ 2) + ∫ (x : α), ‖g x‖ ^ 2
  have := integral_re (ip_int hf hg)
  --> this : ∫ (x : α), RCLike.re ((starRingEnd ℂ) (f x) * g x) = RCLike.re (∫ (x : α), (starRingEnd ℂ) (f x) * g x)
  simp only [RCLike.re_to_complex] at this
  --> this : ∫ (x : α), ((starRingEnd ℂ) (f x) * g x).re = (∫ (x : α), (starRingEnd ℂ) (f x) * g x).re
  rw [← this, ← integral_const_mul, ← integral_const_mul,
    ← integral_add ((nn_int hf).const_mul _) (nn_int hg)]
  --> ⊢ ∫ (a : α), 2 * c * ((starRingEnd ℂ) (f a) * g a).re ≤ ∫ (a : α), c ^ 2 * ‖f a‖ ^ 2 + ‖g a‖ ^ 2
  refine integral_mono ((ip_int hf hg).re.const_mul _) (((nn_int hf).const_mul _).add (nn_int hg)) fun x => ?_
  --> x : α  ⊢ 2 * c * ((starRingEnd ℂ) (f x) * g x).re ≤ c ^ 2 * ‖f x‖ ^ 2 + ‖g x‖ ^ 2
  have := Complex.re_le_norm (conj (f x) * g x)
  --> this : ((starRingEnd ℂ) (f x) * g x).re ≤ ‖(starRingEnd ℂ) (f x) * g x‖
  rw [norm_mul, Complex.norm_conj] at this
  --> this : ((starRingEnd ℂ) (f x) * g x).re ≤ ‖f x‖ * ‖g x‖
  dsimp only
  nlinarith [sq_nonneg (c * ‖f x‖ - ‖g x‖)]
lemma nn_le {h : α → ℂ} (hf : MemLp f 2) (hg : MemLp g 2) (hh : ∀ x, ‖h x‖ ≤ ‖f x‖ + ‖g x‖)
    {c : ℝ} (hc : 0 < c) : nn h ≤ (1 + c) * nn f + (1 + c⁻¹) * nn g := by
  unfold nn
  --> ⊢ ∫ (x : α), ‖h x‖ ^ 2 ≤ ((1 + c) * ∫ (x : α), ‖f x‖ ^ 2) + (1 + c⁻¹) * ∫ (x : α), ‖g x‖ ^ 2
  rw [← integral_const_mul, ← integral_const_mul,
    ← integral_add ((nn_int hf).const_mul _) ((nn_int hg).const_mul _)]
  --> ⊢ ∫ (x : α), ‖h x‖ ^ 2 ≤ ∫ (a : α), (1 + c) * ‖f a‖ ^ 2 + (1 + c⁻¹) * ‖g a‖ ^ 2
  refine integral_mono_of_nonneg (.of_forall fun _ => by positivity)
    (((nn_int hf).const_mul _).add ((nn_int hg).const_mul _)) (.of_forall fun x => ?_)
  --> x : α  ⊢ (fun x => ‖h x‖ ^ 2) x ≤ (fun a => (1 + c) * ‖f a‖ ^ 2 + (1 + c⁻¹) * ‖g a‖ ^ 2) x
  calc _ ≤ (‖f x‖ + ‖g x‖) ^ 2 + (c * ‖f x‖ - ‖g x‖) ^ 2 / c :=
        le_add_of_le_of_nonneg (pow_le_pow_left₀ (norm_nonneg _) (hh x) 2) (by positivity)
    _ = _ := by field_simp; /-> ⊢ (‖f x‖ + ‖g x‖) ^ 2 * c + (‖f x‖ * c - ‖g x‖) ^ 2 = ‖f x‖ ^ 2 * c * (1 + c) + ‖g x‖ ^ 2 * (c + 1) -/ ring
lemma l2_mul (hf : MemLp f 2) {c : α → ℂ} (hc : Measurable c) (C : ℝ) (h : ∀ x, ‖c x‖ ≤ C) :
    MemLp (fun x => c x * f x) 2 :=
  hf.of_le_mul (c := C) (hc.aestronglyMeasurable.mul hf.1) (.of_forall fun x => by
    --> ⊢ ‖c x * f x‖ ≤ C * ‖f x‖
    rw [norm_mul]; gcongr; /-> ⊢ ‖c x‖ ≤ C -/ exact h x)
lemma mp_int {E : Type*} [NormedAddCommGroup E] [NormedSpace ℝ E] {T S : α → α}
    (hT : MeasurePreserving T) (hS : Measurable S) (h1 : ∀ x, S (T x) = x) (h2 : ∀ x, T (S x) = x)
    (f : α → E) : ∫ x, f (T x) = ∫ x, f x :=
  MeasurePreserving.integral_comp' (f := ⟨⟨T, S, h1, h2⟩, hT.measurable, hS⟩) hT f
variable [SFinite (volume : Measure α)] [SFinite (volume : Measure β)]
lemma l2_prod {g : β → ℂ} (hf : MemLp f 2) (hg : MemLp g 2) :
    MemLp (fun z : α × β => f z.1 * g z.2) 2 := by
  refine (memLp_two_iff_integrable_sq_norm (hf.1.comp_fst.mul hg.1.comp_snd)).2 ?_
  --> ⊢ Integrable (fun x => ‖((fun z => f z.1) * fun z => g z.2) x‖ ^ 2) (volume.prod volume)
  simp only [Pi.mul_apply, norm_mul, mul_pow]
  --> ⊢ Integrable (fun x => ‖f x.1‖ ^ 2 * ‖g x.2‖ ^ 2) (volume.prod volume)
  exact (nn_int hf).mul_prod (nn_int hg)
lemma nn_prod (f : α → ℂ) (g : β → ℂ) : nn (fun z : α × β => f z.1 * g z.2) = nn f * nn g := by
  simp only [nn, norm_mul, mul_pow]
  --> ⊢ ∫ (x : α × β), ‖f x.1‖ ^ 2 * ‖g x.2‖ ^ 2 = (∫ (x : α), ‖f x‖ ^ 2) * ∫ (x : β), ‖g x‖ ^ 2
  exact integral_prod_mul (fun x => ‖f x‖ ^ 2) (fun x => ‖g x‖ ^ 2)
end

lemma invol_mp {E : Type*} [NormedAddCommGroup E] [NormedSpace ℝ E] [MeasurableSpace E] [BorelSpace E]
    [FiniteDimensional ℝ E] (μ : Measure E) [μ.IsAddHaarMeasure] {f : E → E} (hl : IsLinearMap ℝ f)
    (h : ∀ x, f (f x) = x) : MeasurePreserving f μ μ := by
  let L := hl.mk' f
  have : L.det * L.det = 1 := by
    rw [← LinearMap.det_comp, show L ∘ₗ L = .id from LinearMap.ext h, LinearMap.det_id]
  refine ⟨L.continuous_of_finiteDimensional.measurable, ?_⟩
  --> ⊢ Measure.map f μ = μ
  refine (Measure.map_linearMap_addHaar_eq_smul_addHaar μ (left_ne_zero_of_mul_eq_one this)).trans ?_
  --> ⊢ ENNReal.ofReal |(LinearMap.det L)⁻¹| • μ = μ
  rcases mul_self_eq_one_iff.1 this with h | h <;> simp [h]

/-- The indicator of a ball, the overlap of two balls, and half the Coulomb kernel in momentum space. -/
def bl (R : ℝ) (p : Space) : ℝ := if ‖p‖ < R then 1 else 0
def ov (R : ℝ) (q : Space) : ℝ := ∫ p, bl R p * bl R (p + q)
def ck (q : Space) : ℝ := 1 / (2 * π * ‖q‖ ^ 2)
def vb (R : ℝ) : ℝ := 4 * π / 3 * R ^ 3
lemma bl_cases (R : ℝ) (p : Space) : bl R p = 0 ∨ bl R p = 1 := by unfold bl; /-> ⊢ (if ‖p‖ < R then 1 else 0) = 0 ∨ (if ‖p‖ < R then 1 else 0) = 1 -/ split_ifs <;> simp
lemma bl_nonneg (R : ℝ) (p : Space) : 0 ≤ bl R p := by unfold bl; split_ifs <;> simp
lemma bl_le (R : ℝ) (p : Space) : bl R p ≤ 1 := by unfold bl; split_ifs <;> simp
lemma bl_norm (R : ℝ) (p : Space) : ‖bl R p‖ ≤ 1 := by unfold bl; /-> ⊢ ‖if ‖p‖ < R then 1 else 0‖ ≤ 1 -/ split_ifs <;> simp
@[fun_prop] lemma bl_meas (R : ℝ) : Measurable (bl R) :=
  Measurable.ite (measurableSet_lt (by fun_prop) (by fun_prop)) (by fun_prop) (by fun_prop)
lemma bl_eq (R : ℝ) : bl R = (Metric.ball 0 R).indicator 1 := by ext p; /-> p : Space  ⊢ bl R p = (Metric.ball 0 R).indicator 1 p -/ simp [bl, Set.indicator]
lemma bl_int (R : ℝ) : Integrable (bl R) := by
  rw [bl_eq, integrable_indicator_iff measurableSet_ball]
  --> ⊢ IntegrableOn 1 (Metric.ball 0 R) volume
  exact integrableOn_const measure_ball_lt_top.ne
lemma bl_integral {R : ℝ} (h : 0 ≤ R) : ∫ p, bl R p = vb R := by
  rw [bl_eq, integral_indicator_one measurableSet_ball, Measure.real,
    EuclideanSpace.volume_ball_fin_three, ENNReal.toReal_mul, ENNReal.toReal_pow,
    ENNReal.toReal_ofReal h, ENNReal.toReal_ofReal (by positivity), vb]; /-> ⊢ R ^ 3 * (π * 4 / 3) = 4 * π / 3 * R ^ 3 -/ ring
lemma ov_int (R : ℝ) (q : Space) : Integrable fun p => bl R p * bl R (p + q) :=
  (bl_int R).mul_bdd (Measurable.aestronglyMeasurable (by fun_prop)) (.of_forall fun _ => bl_norm _ _)
lemma ov_nonneg (R : ℝ) (q : Space) : 0 ≤ ov R q :=
  integral_nonneg fun _ => mul_nonneg (bl_nonneg _ _) (bl_nonneg _ _)
lemma ck_nonneg (q : Space) : 0 ≤ ck q := by unfold ck; /-> ⊢ 0 ≤ 1 / (2 * π * ‖q‖ ^ 2) -/ positivity
@[fun_prop] lemma ck_meas : Measurable ck := by unfold ck; /-> ⊢ Measurable fun q => 1 / (2 * π * ‖q‖ ^ 2) -/ fun_prop

end EG
end

/-! Three inequalities in momentum space: Pauli's principle, a commutator, and the norm of pair annihilation. -/
noncomputable section
open MeasureTheory Real Filter Topology Function ComplexConjugate
namespace EG
variable {N : ℕ} {Φ : Cfg N → ℂ}

def Anti (s : Finset (Fin N)) (Φ : Cfg N → ℂ) : Prop :=
  ∀ i ∈ s, ∀ j ∈ s, i ≠ j → ∀ k, Φ (k ∘ Equiv.swap i j) = -Φ k

def mom (Φ : Cfg N → ℂ) (i : Fin N) (g : Space → ℝ) : ℝ := ∫ k, g (k i) * ‖Φ k‖ ^ 2

def Bd (g : Space → ℝ) : Prop := Measurable g ∧ ∃ C, ∀ p, ‖g p‖ ≤ C
lemma Bd.const (c : ℝ) : Bd fun _ => c := ⟨by fun_prop, _, fun _ => le_rfl⟩
lemma bl_bd (R : ℝ) : Bd (bl R) := ⟨by fun_prop, _, bl_norm R⟩
lemma Bd.mul {f g : Space → ℝ} : Bd f → Bd g → Bd fun p => f p * g p :=
  fun ⟨a, C, b⟩ ⟨c, D, d⟩ => ⟨by fun_prop, C * D, fun p => norm_mul_le_of_le (b p) (d p)⟩
lemma Bd.sub {f g : Space → ℝ} : Bd f → Bd g → Bd fun p => f p - g p :=
  fun ⟨a, C, b⟩ ⟨c, D, d⟩ => ⟨by fun_prop, C + D, fun p => norm_sub_le_of_le (b p) (d p)⟩
lemma Bd.shift {f : Space → ℝ} (q : Space) : Bd f → Bd fun p => f (p + q) :=
  fun ⟨a, C, b⟩ => ⟨by fun_prop, C, fun p => b _⟩
lemma Bd.l2 {f : Space → ℝ} (hΦ : MemLp Φ 2) (i : Fin N) : Bd f → MemLp (fun k : Cfg N => f (k i) * Φ k) 2 :=
  fun ⟨a, C, b⟩ => l2_mul hΦ (by fun_prop) C fun k => by simpa using b (k i)
lemma Bd.int {f : Space → ℝ} (hΦ : MemLp Φ 2) (i : Fin N) : Bd f → Integrable fun k : Cfg N => f (k i) * ‖Φ k‖ ^ 2 :=
  fun ⟨a, C, b⟩ => (nn_int hΦ).bdd_mul (Measurable.aestronglyMeasurable (by fun_prop)) (.of_forall fun k => b (k i))
lemma nn_mom (f : Space → ℝ) (i : Fin N) : nn (fun k : Cfg N => f (k i) * Φ k) = mom Φ i fun p => f p * f p := by
  simp only [nn, mom, norm_mul, mul_pow, Complex.norm_real, Real.norm_eq_abs, sq_abs, ← sq]

def th (i : Fin N) (z : Cfg N × Space) : Cfg N × Space := (z.1 + Pi.single i z.2, z.1 i)
def ht (i : Fin N) (z : Cfg N × Space) : Cfg N × Space := (z.1 - Pi.single i (z.1 i - z.2), z.1 i - z.2)
lemma ht_th (i : Fin N) (z) : ht i (th i z) = z := by simp [ht, th]
lemma th_ht (i : Fin N) (z) : th i (ht i z) = z := by simp [ht, th]
@[fun_prop] lemma cont_single (i : Fin N) : Continuous fun y : Space => (Pi.single i y : Cfg N) :=
  continuous_single (A := fun _ : Fin N => Space) i
lemma ht_meas (i : Fin N) : Measurable (ht i) := Continuous.measurable (by unfold ht; /-> ⊢ Continuous fun z => (z.1 - Pi.single i (z.1 i - z.2), z.1 i - z.2) -/ fun_prop)
lemma th_mp (i : Fin N) : MeasurePreserving (th i) := by
  have h1 := (MeasurePreserving.id (volume : Measure Space)).skew_product
    (g := fun y (k : Cfg N) => k + Pi.single i y) (μc := volume) (Continuous.measurable (by fun_prop))
    (.of_forall fun y => map_add_right_eq_self _ _)
  --> h1 : MeasurePreserving (fun p => (id p.1, p.2 + Pi.single i p.1)) (volume.prod volume) (volume.prod volume)
  have h2 := (MeasurePreserving.id (volume : Measure (Cfg N))).skew_product
    (g := fun k (y : Space) => k i - y) (μc := volume) (Continuous.measurable (by fun_prop))
    (.of_forall fun k => Measure.map_sub_left_eq_self _ _)
  --> h2 : MeasurePreserving (fun p => (id p.1, p.1 i - p.2)) (volume.prod volume) (volume.prod volume)
  have := h2.comp (Measure.measurePreserving_swap.comp (h1.comp Measure.measurePreserving_swap))
  --> this : MeasurePreserving ((fun p => (id p.1, p.1 i - p.2)) ∘ Prod.swap ∘ (fun p => (id p.1, p.2 + Pi.single i p.1)) ∘ Prod.swap) (volume.prod volume) (volume.prod volume)
  rw [Measure.volume_eq_prod]
  --> ⊢ MeasurePreserving (th i) (volume.prod volume) (volume.prod volume)
  convert this using 1
  --> ⊢ th i = (fun p => (id p.1, p.1 i - p.2)) ∘ Prod.swap ∘ (fun p => (id p.1, p.2 + Pi.single i p.1)) ∘ Prod.swap
  funext z; /-> z : Cfg N × Space  ⊢ th i z = ((fun p => (id p.1, p.1 i - p.2)) ∘ …) z -/ simp [th]
lemma ht_mp (i : Fin N) : MeasurePreserving (ht i) :=
  MeasurePreserving.symm ⟨⟨th i, ht i, ht_th i, th_ht i⟩, (th_mp i).measurable, ht_meas i⟩ (th_mp i)
lemma th_int {E : Type*} [NormedAddCommGroup E] [NormedSpace ℝ E] (i : Fin N) (f : Cfg N × Space → E) :
    ∫ z, f (th i z) = ∫ z, f z := mp_int (th_mp i) (ht_meas i) (ht_th i) (th_ht i) f

/-- Pauli's principle, for a function that a kernel `K` reproduces. -/
lemma pauli (hΦ : MemLp Φ 2) (h1 : nn Φ = 1) {s : Finset (Fin N)} (hs : Anti s Φ) {K : Space → ℂ}
    (hK : MemLp K 2) {c : ℝ} (hc : 0 < c) (hKc : nn K ≤ c)
    (rep : ∀ i k, ∫ y, K y * Φ (k + Pi.single i y) = Φ k) {f : Space → ℝ} (hf : Bd f)
    (hf2 : Integrable fun p => f p * f p) :
    ∑ i ∈ s, mom Φ i (fun p => f p * f p) ≤ c * ∫ p, f p * f p := by
  let G (i : Fin N) (z : Cfg N × Space) : ℂ := (f (z.1 i) * Φ z.1) * conj (K z.2)
  have hG (i) : MemLp (G i) 2 := l2_prod (hf.l2 hΦ i) hK.star
  let v (i) (z) := G i (ht i z)
  have hv (i) : MemLp (v i) 2 := (hG i).comp_measurePreserving (ht_mp i)
  have key (i) (w : Cfg N × Space → ℂ) (hw : MemLp w 2) :
      ip (v i) w = ∫ k, conj (f (k i) * Φ k) * ∫ y, K y * w (th i (k, y)) := by
    rw [ip, ← th_int i]
    --> ⊢ ∫ (z : Cfg N × Space), (starRingEnd ℂ) (v i (th i z)) * w (th i z) = …
    simp only [v, ht_th]
    --> ⊢ ∫ (z : Cfg N × Space), (starRingEnd ℂ) (G i z) * w (th i z) = …
    refine (integral_prod _ (ip_int (hG i) (hw.comp_measurePreserving (th_mp i)))).trans ?_
    --> ⊢ ∫ (x : Cfg N) (y : Space), (starRingEnd ℂ) (G i (x, y)) * (w ∘ th i) (x, y) = …
    congr 1; funext k; rw [← integral_const_mul]; /-> k : Cfg N  ⊢ ∫ (y : Space), (starRingEnd ℂ) (G i (k, y)) * (w ∘ th i) (k, y) = ∫ (a : Space), (starRingEnd ℂ) (↑(f (k i)) * Φ k) * (K a * w (th i (k, a))) -/ simp [G, mul_assoc]
  have hf3 : MemLp (fun p => (f p : ℂ)) 2 := by
    have := hf.1
    --> this : Measurable f
    refine (memLp_two_iff_integrable_sq_norm (Measurable.aestronglyMeasurable (by fun_prop))).2 ?_
    --> ⊢ Integrable (fun x => ‖↑(f x)‖ ^ 2) volume
    simpa [sq] using hf2
  have hw := l2_prod hΦ hf3
  --> hw : MemLp (fun z => Φ z.1 * ↑(f z.2)) 2 volume
  have a1 := nn_sum_le s hv fun i hi j hj hij => by
    --> i : Fin N;  hi : i ∈ s;  j : Fin N;  hj : j ∈ s;  hij : i ≠ j  ⊢ (ip (v i) (v j)).re ≤ 0
    rw [key i _ (hv j)]
    --> ⊢ (∫ (k : Cfg N), (starRingEnd ℂ) (↑(f (k i)) * Φ k) * ∫ (y : Space), K y * v j (th i (k, y))).re ≤ 0
    have (k : Cfg N) : ∫ y, K y * v j (th i (k, y)) = 0 := by
      have h0 : Φ (k - Pi.single j (k j - k i)) = 0 := by
        rw [← CharZero.eq_neg_self_iff, ← hs i hi j hj hij]
        --> ⊢ Φ (k - Pi.single j (k j - k i)) = Φ ((k - Pi.single j (k j - k i)) ∘ ⇑(Equiv.swap i j))
        congr 1; funext l
        --> l : Fin N  ⊢ (k - Pi.single j (k j - k i)) l = ((k - Pi.single j (k j - k i)) ∘ ⇑(Equiv.swap i j)) l
        simp only [comp, Equiv.swap_apply_def]
        --> ⊢ (k - Pi.single j (k j - k i)) l = (k - Pi.single j (k j - k i)) (if l = i then j else if l = j then i else l)
        split_ifs with a b <;> simp [*, hij.symm]
      rw [← rep i] at h0
      --> h0 : ∫ (y : Space), K y * Φ (k - Pi.single j (k j - k i) + Pi.single i y) = 0
      rw [← mul_zero (f (k i) * conj (K (k j - k i))), ← h0, ← integral_const_mul]
      --> ⊢ … = ∫ (a : Space), ↑(f (k i)) * (starRingEnd ℂ) (K (k j - k i)) * (K a * Φ (k - Pi.single j (k j - k i) + Pi.single i a))
      congr 1; funext y
      --> y : Space  ⊢ K y * v j (th i (k, y)) = … * (K y * Φ (k - Pi.single j (k j - k i) + Pi.single i y))
      simp [v, G, th, ht, hij.symm, add_sub_right_comm]; /-> ⊢ K y * (↑(f (k i)) * … * (starRingEnd ℂ) (K (k j - k i))) = ↑(f (k i)) * (starRingEnd ℂ) (K (k j - k i)) * (K y * Φ (k - Pi.single j (k j - k i) + Pi.single i y)) -/ ring
    simp [this]
  --> a1 : (nn fun x => ∑ i ∈ s, v i x) ≤ ∑ i ∈ s, nn (v i)
  have a2 (i) : nn (v i) = mom Φ i (fun p => f p * f p) * nn K := by
    rw [nn, ← th_int i]; simp only [v, ht_th]
    --> ⊢ ∫ (z : Cfg N × Space), ‖G i z‖ ^ 2 = (mom Φ i fun p => f p * f p) * nn K
    refine (nn_prod (fun k : Cfg N => f (k i) * Φ k) (fun y => conj (K y))).trans ?_
    --> ⊢ ((nn fun k => ↑(f (k i)) * Φ k) * nn fun y => (starRingEnd ℂ) (K y)) = (mom Φ i fun p => f p * f p) * nn K
    rw [nn_mom]; /-> ⊢ ((mom Φ i fun p => f p * f p) * nn fun y => (starRingEnd ℂ) (K y)) = (mom Φ i fun p => f p * f p) * nn K -/ simp [nn]
  have a3 (i) : (ip (fun z : Cfg N × Space => Φ z.1 * f z.2) (v i)).re = mom Φ i (fun p => f p * f p) := by
    rw [ip_symm, Complex.conj_re, key i _ hw, ← nn_mom, ← Complex.ofReal_re (nn _), ← ip_self, ip]
    --> ⊢ (∫ (k : Cfg N), (starRingEnd ℂ) (↑(f (k i)) * Φ k) * ∫ (y : Space), K y * (Φ (th i (k, y)).1 * ↑(f (th i (k, y)).2))).re = (∫ (x : Cfg N), (starRingEnd ℂ) (↑(f (x i)) * Φ x) * (↑(f (x i)) * Φ x)).re
    congr 2; funext k
    --> k : Cfg N  ⊢ … = (starRingEnd ℂ) (↑(f (k i)) * Φ k) * (↑(f (k i)) * Φ k)
    simp only [th, ← mul_assoc, integral_mul_const, rep]; /-> ⊢ (starRingEnd ℂ) (↑(f (k i)) * Φ k) * Φ k * ↑(f (k i)) = (starRingEnd ℂ) (↑(f (k i)) * Φ k) * ↑(f (k i)) * Φ k -/ ring
  have a4 := ip_le hw (memLp_finsetSum s fun i _ => hv i) hc.le
  --> a4 : 2 * c * (ip (fun z => Φ z.1 * ↑(f z.2)) fun a => ∑ i ∈ s, v i a).re ≤ (c ^ 2 * nn fun z => Φ z.1 * ↑(f z.2)) + nn fun a => ∑ i ∈ s, v i a
  rw [ip_sum s hv hw, Complex.re_sum, nn_prod Φ (fun p => (f p : ℂ)), h1] at a4
  --> a4 : 2 * c * ∑ i ∈ s, (ip (fun z => Φ z.1 * ↑(f z.2)) (v i)).re ≤ c ^ 2 * (1 * nn fun p => ↑(f p)) + nn fun a => ∑ i ∈ s, v i a
  simp only [a2, a3, ← Finset.sum_mul] at a1 a4
  --> a1 : (nn fun x => ∑ i ∈ s, v i x) ≤ (∑ i ∈ s, mom Φ i fun p => f p * f p) * nn K
  --> a4 : (2 * c * ∑ x ∈ s, mom Φ x fun p => f p * f p) ≤ c ^ 2 * (1 * nn fun p => ↑(f p)) + nn fun a => ∑ i ∈ s, v i a
  have a5 : nn (fun p => (f p : ℂ)) = ∫ p, f p * f p := by simp [nn, sq]
  have a6 : 0 ≤ ∑ i ∈ s, mom Φ i (fun p => f p * f p) :=
    Finset.sum_nonneg fun i _ => by rw [← nn_mom]; /-> i : Fin N;  x✝ : i ∈ s  ⊢ 0 ≤ nn fun k => ↑(f (k i)) * Φ k -/ exact nn_nonneg _
  rw [a5] at a4
  --> a4 : … ≤ c ^ 2 * (1 * ∫ (p : Space), f p * f p) + nn fun a => ∑ i ∈ s, v i a
  refine le_of_mul_le_mul_left ?_ hc
  --> ⊢ (c * ∑ i ∈ s, mom Φ i fun p => f p * f p) ≤ c * (c * ∫ (p : Space), f p * f p)
  nlinarith

/-- An autocorrelation along the lines of constant `k i + k j` is nonnegative. -/
lemma autocorr {i j : Fin N} (hij : i ≠ j) (H : Cfg N → ℂ) :
    0 ≤ (∫ z : Cfg N × Space, conj (H z.1) *
      H (z.1 + Pi.single j (z.2 - z.1 j) - Pi.single i (z.2 - z.1 j))).re := by
  let l (z : Cfg N × Space) : Cfg N := z.1 + Pi.single j (z.2 - z.1 j) - Pi.single i (z.2 - z.1 j)
  change 0 ≤ (∫ z : Cfg N × Space, conj (H z.1) * H (l z)).re
  by_cases hi : Integrable fun z : Cfg N × Space => conj (H z.1) * H (l z)
  swap; /-> hi : ¬Integrable (fun z => (starRingEnd ℂ) (H z.1) * H (l z)) volume -/ · simp [integral_undef hi]
  --> hi : Integrable (fun z => (starRingEnd ℂ) (H z.1) * H (l z)) volume
  have l1 (z) : l z j = z.2 := by simp [l, hij.symm]
  have l2 (z y) : l (l z, y) = l (z.1, y) := by
    simp only [l, Pi.single_sub, Pi.sub_apply, Pi.add_apply, Pi.single_eq_same, Pi.single_eq_of_ne hij.symm,
      Pi.single_add, Pi.single_zero]; /-> ⊢ z.1 + (Pi.single j z.2 - Pi.single j (z.1 j)) - (Pi.single i z.2 - Pi.single i (z.1 j)) + (Pi.single j y - (Pi.single j (z.1 j) + (Pi.single j z.2 - Pi.single j (z.1 j)) - (0 - 0))) - (Pi.single i y - (Pi.single i (z.1 j) + (Pi.single i z.2 - Pi.single i (z.1 j)) - (0 - 0))) = z.1 + (Pi.single j y - Pi.single j (z.1 j)) - (Pi.single i y - Pi.single i (z.1 j)) -/ abel
  have l3 (k : Cfg N) : l (k, k j) = k := by simp [l]
  let o (z : Cfg N × Space) := (l z, z.1 j)
  have oo (z) : o (o z) = z := by simp [o, l1, l2, l3]
  have := Measure.prod.instIsAddHaarMeasure (volume : Measure (Cfg N)) (volume : Measure Space)
  --> this : (volume.prod volume).IsAddHaarMeasure
  have mp : MeasurePreserving o := invol_mp (volume.prod volume) ⟨fun x y => by
    --> x y : Cfg N × Space  ⊢ o (x + y) = o x + o y
    refine Prod.ext ?_ rfl
    --> ⊢ (o (x + y)).1 = (o x + o y).1
    simp only [o, l, Prod.fst_add, Prod.snd_add, Pi.add_apply, Pi.single_sub, Pi.single_add]; abel, fun c x => by
    --> c : ℝ;  x : Cfg N × Space  ⊢ o (c • x) = c • o x
    refine Prod.ext ?_ rfl
    --> ⊢ (o (c • x)).1 = (c • o x).1
    simp [o, l, Pi.single_sub, Pi.single_smul, smul_sub]⟩ oo
  let A (k : Cfg N) := ∫ y, H (l (k, y))
  have hA : Integrable fun k => conj (H k) * A k := by
    simpa only [integral_const_mul] using hi.integral_prod_left
  have h2 : Integrable fun z : Cfg N × Space => (conj (H z.1) * A z.1) * (bl 1 z.2 : ℂ) :=
    hA.mul_prod (bl_int 1).ofReal
  have h3 := integral_prod _ (mp.integrable_comp_of_integrable h2)
  --> h3 : ∫ (z : Cfg N × Space), ((fun z => (starRingEnd ℂ) (H z.1) * A z.1 * ↑(bl 1 z.2)) ∘ o) z ∂volume.prod volume = ∫ (x : Cfg N) (y : Space), ((fun z => (starRingEnd ℂ) (H z.1) * A z.1 * ↑(bl 1 z.2)) ∘ o) (x, y)
  have h4 := (mp_int mp mp.measurable oo oo _).trans
    (integral_prod_mul (fun k => conj (H k) * A k) fun y => (bl 1 y : ℂ))
  --> h4 : ∫ (x : Cfg N × Space), (starRingEnd ℂ) (H (o x).1) * A (o x).1 * ↑(bl 1 (o x).2) = (∫ (x : Cfg N), (starRingEnd ℂ) (H x) * A x ∂volume) * ∫ (y : Space), ↑(bl 1 y) ∂volume
  have h5 : (∫ k, conj (H k) * A k) * (vb 1 : ℝ) = (∫ k, ‖A k‖ ^ 2 * bl 1 (k j) : ℝ) := by
    rw [← bl_integral zero_le_one, ← integral_complex_ofReal, ← integral_complex_ofReal]
    --> ⊢ … * ∫ (x : Space), ↑(bl 1 x) = ∫ (x : Cfg N), ↑(‖A x‖ ^ 2 * bl 1 (x j))
    refine (h4.symm.trans h3).trans ?_
    --> ⊢ ∫ (x : Cfg N) (y : Space), ((fun z => (starRingEnd ℂ) (H z.1) * A z.1 * ↑(bl 1 z.2)) ∘ o) (x, y) = …
    congr 1; funext k
    --> k : Cfg N  ⊢ ∫ (y : Space), … (k, y) = ↑(‖A k‖ ^ 2 * bl 1 (k j))
    have this (z) : A (l z) = A z.1 := by simp only [A, l2]
    simp only [comp, o, this, integral_mul_const, integral_conj]
    --> ⊢ (starRingEnd ℂ) (∫ (x : Space), H (l (k, x))) * A k * ↑(bl 1 (k j)) = ↑(‖A k‖ ^ 2 * bl 1 (k j))
    push_cast; /-> ⊢ (starRingEnd ℂ) (∫ (x : Space), H (l (k, x))) * A k * ↑(bl 1 (k j)) = ↑‖A k‖ ^ 2 * ↑(bl 1 (k j)) -/ rw [← Complex.conj_mul']
  rw [Measure.volume_eq_prod, integral_prod _ hi]
  --> ⊢ 0 ≤ (∫ (x : Cfg N) (y : Space), (starRingEnd ℂ) (H (x, y).1) * H (l (x, y))).re
  simp only [integral_const_mul]
  --> ⊢ 0 ≤ (∫ (x : Cfg N), (starRingEnd ℂ) (H x) * ∫ (a : Space), H (l (x, a))).re
  have h6 := congrArg Complex.re h5
  --> h6 : ((∫ (k : Cfg N), (starRingEnd ℂ) (H k) * A k) * ↑(vb 1)).re = (↑(∫ (k : Cfg N), ‖A k‖ ^ 2 * bl 1 (k j))).re
  rw [Complex.re_mul_ofReal, Complex.ofReal_re] at h6
  --> h6 : (∫ (k : Cfg N), (starRingEnd ℂ) (H k) * A k).re * vb 1 = ∫ (k : Cfg N), ‖A k‖ ^ 2 * bl 1 (k j)
  refine nonneg_of_mul_nonneg_left (h6.symm ▸ ?_) (show 0 < vb 1 by unfold vb; /-> ⊢ 0 < 4 * π / 3 * 1 ^ 3 -/ positivity)
  --> ⊢ 0 ≤ ∫ (k : Cfg N), ‖A k‖ ^ 2 * bl 1 (k j)
  exact integral_nonneg fun k => mul_nonneg (by positivity) (bl_nonneg _ _)

/-- Move particle `i` from outside the ball of radius `R` into it. -/
def ann (Φ : Cfg N → ℂ) (R : ℝ) (i : Fin N) (z : Cfg N × Space) : ℂ :=
  ((1 - bl R (z.1 i + z.2) : ℝ) * Φ (z.1 + Pi.single i z.2)) * bl R (z.1 i)

lemma out_bd (R : ℝ) : Bd fun p => 1 - bl R p := (Bd.const 1).sub (bl_bd R)
lemma bl_sq (R : ℝ) (p : Space) : ‖(bl R p : ℂ)‖ ^ 2 = bl R p := by
  rcases bl_cases R p with h | h <;> simp [h]
lemma ann_eq (R : ℝ) (i : Fin N) : ann Φ R i =
    fun z => ((1 - bl R ((th i z).1 i) : ℝ) * Φ (th i z).1) * bl R (th i z).2 := by
  funext z; /-> z : Cfg N × Space  ⊢ ann Φ R i z = ↑(1 - bl R ((th i z).1 i)) * Φ (th i z).1 * ↑(bl R (th i z).2) -/ simp [ann, th]
lemma ann_l2 (hΦ : MemLp Φ 2) (R : ℝ) (i : Fin N) : MemLp (ann Φ R i) 2 := by
  have : MemLp (fun p => (bl R p : ℂ)) 2 := by
    refine (memLp_two_iff_integrable_sq_norm (Measurable.aestronglyMeasurable (by fun_prop))).2 ?_
    --> ⊢ Integrable (fun x => ‖↑(bl R x)‖ ^ 2) volume
    simpa only [bl_sq] using bl_int R
  rw [ann_eq]
  --> ⊢ MemLp (fun z => ↑(1 - bl R ((th i z).1 i)) * Φ (th i z).1 * ↑(bl R (th i z).2)) 2 volume
  exact (l2_prod ((out_bd R).l2 hΦ i) this).comp_measurePreserving (th_mp i)

lemma ann_bound (hΦ : MemLp Φ 2) {s : Finset (Fin N)} (hs : Anti s Φ) {R : ℝ} (hR : 0 ≤ R) :
    nn (fun z => ∑ i ∈ s, ann Φ R i z) ≤ (∑ i ∈ s, mom Φ i fun p => 1 - bl R p) * vb R := by
  refine (nn_sum_le s (ann_l2 hΦ R) fun i hi j hj hij => ?_).trans_eq ?_
  --> i : Fin N;  hi : i ∈ s;  j : Fin N;  hj : j ∈ s;  hij : i ≠ j  ⊢ (ip (ann Φ R i) (ann Φ R j)).re ≤ 0
  · have := autocorr hij fun k => (1 - bl R (k i) : ℝ) * bl R (k j) * Φ k
    --> this : 0 ≤ (∫ (z : Cfg N × Space), (starRingEnd ℂ) (↑(1 - bl R (z.1 i)) * ↑(bl R (z.1 j)) * Φ z.1) * (↑(1 - bl R ((z.1 + Pi.single j (z.2 - z.1 j) - Pi.single i (z.2 - z.1 j)) i)) * ↑(bl R ((z.1 + Pi.single j (z.2 - z.1 j) - Pi.single i (z.2 - z.1 j)) j)) * Φ (z.1 + Pi.single j (z.2 - z.1 j) - Pi.single i (z.2 - z.1 j)))).re
    rw [← th_int i] at this
    rw [← neg_nonneg, ← Complex.neg_re, ip, ← integral_neg]
    --> ⊢ 0 ≤ (∫ (a : Cfg N × Space), -((starRingEnd ℂ) (ann Φ R i a) * ann Φ R j a)).re
    refine this.trans_eq ?_
    congr 2; funext ⟨k, q⟩
    --> k : Cfg N;  q : Space  ⊢ (long)
    have e : (th i (k, q)).1 + Pi.single j ((th i (k, q)).2 - (th i (k, q)).1 j) -
        Pi.single i ((th i (k, q)).2 - (th i (k, q)).1 j) = (k + Pi.single j q : Cfg N) ∘ Equiv.swap i j := by
      funext l
      --> l : Fin N  ⊢ (… - …) l = ((k + Pi.single j q) ∘ ⇑(Equiv.swap i j)) l
      simp only [comp, Equiv.swap_apply_def]
      --> ⊢ … = (k + Pi.single j q) (if l = i then j else if l = j then i else l)
      split_ifs with a b <;> simp [th, *, hij.symm]
      --> a : l = i  ⊢ q + k j = k j + q
      abel
    simp only [e, hs i hi j hj hij]
    --> ⊢ (starRingEnd ℂ) (↑(1 - bl R ((th i (k, q)).1 i)) * ↑(bl R ((th i (k, q)).1 j)) * Φ (th i (k, q)).1) * (↑(1 - bl R (((k + Pi.single j q) ∘ ⇑(Equiv.swap i j)) i)) * ↑(bl R (((k + Pi.single j q) ∘ ⇑(Equiv.swap i j)) j)) * -Φ (k + Pi.single j q)) = -((starRingEnd ℂ) (ann Φ R i (k, q)) * ann Φ R j (k, q))
    simp [th, ann, hij, hij.symm]; /-> ⊢ (1 - ↑(bl R (k i + q))) * ↑(bl R (k j)) * (starRingEnd ℂ) (Φ (k + Pi.single i q)) * ((1 - ↑(bl R (k j + q))) * ↑(bl R (k i)) * Φ (k + Pi.single j q)) = (1 - ↑(bl R (k i + q))) * (starRingEnd ℂ) (Φ (k + Pi.single i q)) * ↑(bl R (k i)) * ((1 - ↑(bl R (k j + q))) * Φ (k + Pi.single j q) * ↑(bl R (k j))) -/ ring
  --> ⊢ ∑ i ∈ s, nn (ann Φ R i) = (∑ i ∈ s, mom Φ i fun p => 1 - bl R p) * vb R
  · rw [Finset.sum_mul]
    --> ⊢ ∑ i ∈ s, nn (ann Φ R i) = ∑ i ∈ s, (mom Φ i fun p => 1 - bl R p) * vb R
    refine Finset.sum_congr rfl fun i _ => ?_
    --> i : Fin N;  x✝ : i ∈ s  ⊢ nn (ann Φ R i) = (mom Φ i fun p => 1 - bl R p) * vb R
    rw [ann_eq, nn]
    --> ⊢ ∫ (x : Cfg N × Space), ‖↑(1 - bl R ((th i x).1 i)) * Φ (th i x).1 * ↑(bl R (th i x).2)‖ ^ 2 = …
    refine (th_int i fun z => ‖((1 - bl R (z.1 i) : ℝ) * Φ z.1) * bl R z.2‖ ^ 2).trans ?_
    --> ⊢ ∫ (z : Cfg N × Space), ‖↑(1 - bl R (z.1 i)) * Φ z.1 * ↑(bl R z.2)‖ ^ 2 = (mom Φ i fun p => 1 - bl R p) * vb R
    refine (nn_prod (fun k : Cfg N => (1 - bl R (k i) : ℝ) * Φ k) fun p => (bl R p : ℂ)).trans ?_
    --> ⊢ ((nn fun k => ↑(1 - bl R (k i)) * Φ k) * nn fun p => ↑(bl R p)) = (mom Φ i fun p => 1 - bl R p) * vb R
    rw [nn_mom fun p => 1 - bl R p]
    --> ⊢ ((mom Φ i fun p => (1 - bl R p) * (1 - bl R p)) * nn fun p => ↑(bl R p)) = …
    simp only [nn, bl_sq, bl_integral hR]
    --> ⊢ (mom Φ i fun p => (1 - bl R p) * (1 - bl R p)) * vb R = (mom Φ i fun p => 1 - bl R p) * vb R
    congr 2; funext p
    --> p : Space  ⊢ (1 - bl R p) * (1 - bl R p) = 1 - bl R p
    rcases bl_cases R p with h | h <;> simp [h]

lemma l2_shift (hΦ : MemLp Φ 2) (v : Cfg N) : MemLp (fun k => Φ (k + v)) 2 :=
  hΦ.comp_measurePreserving (measurePreserving_add_right _ v)

/-- `Y* Y ≥ [Y*, Y]` for a sum of commuting weighted shifts. -/
lemma commut {ι : Type*} [Fintype ι] (hΦ : MemLp Φ 2) (v : ι → Cfg N) (c : ι → Cfg N → ℂ)
    (hc : ∀ i (F : Cfg N → ℂ), MemLp F 2 → MemLp (fun k => c i k * F k) 2)
    (h : ∀ i j, i ≠ j → ∀ k, c i (k + v j) = c i k) :
    ∑ i, (nn (fun k => c i (k + -v i) * Φ k) - nn fun k => c i k * Φ k) ≤
      nn fun k => ∑ i, c i k * Φ (k + v i) := by
  let f (i k) := c i k * Φ (k + v i)
  let g (i k) := conj (c i (k + -v i) * conj (Φ (k + -v i)))
  have hf (i) : MemLp (f i) 2 := hc i _ (l2_shift hΦ _)
  have hg (i) : MemLp (g i) 2 := l2_shift (hc i _ hΦ.star).star _
  refine le_trans (le_of_eq ?_) (sub_le_self _ (nn_nonneg fun k => ∑ i, g i k))
  --> ⊢ … = (nn fun k => ∑ i, c i k * Φ (k + v i)) - nn fun k => ∑ i, g i k
  rw [nn_sum _ hf, nn_sum _ hg, ← Finset.sum_sub_distrib]
  --> ⊢ … = ∑ x, (∑ j, (ip (f x) (f j)).re - ∑ j, (ip (g x) (g j)).re)
  refine Finset.sum_congr rfl fun i _ => ?_
  --> i : ι;  x✝ : i ∈ Finset.univ  ⊢ … = ∑ j, (ip (f i) (f j)).re - ∑ j, (ip (g i) (g j)).re
  rw [← Finset.sum_sub_distrib, Fintype.sum_eq_single i]
  --> ⊢ ((nn fun k => c i (k + -v i) * Φ k) - nn fun k => c i k * Φ k) = (ip (f i) (f i)).re - (ip (g i) (g i)).re
  · simp only [ip_self, Complex.ofReal_re, nn]
    --> ⊢ (∫ (x : Cfg N), ‖c i (x + -v i) * Φ x‖ ^ 2) - ∫ (x : Cfg N), ‖c i x * Φ x‖ ^ 2 = (∫ (x : Cfg N), ‖f i x‖ ^ 2) - ∫ (x : Cfg N), ‖g i x‖ ^ 2
    congr 1
    --> ⊢ ∫ (x : Cfg N), ‖c i (x + -v i) * Φ x‖ ^ 2 = ∫ (x : Cfg N), ‖f i x‖ ^ 2
    · rw [← integral_add_right_eq_self _ (v i)]; /-> ⊢ ∫ (x : Cfg N), ‖c i (x + v i + -v i) * Φ (x + v i)‖ ^ 2 ∂volume = ∫ (x : Cfg N), ‖f i x‖ ^ 2 -/ simp [f]
    --> ⊢ ∫ (x : Cfg N), ‖c i x * Φ x‖ ^ 2 = ∫ (x : Cfg N), ‖g i x‖ ^ 2
    · rw [← integral_add_right_eq_self _ (-v i)]; /-> ⊢ ∫ (x : Cfg N), ‖c i (x + -v i) * Φ (x + -v i)‖ ^ 2 ∂volume = ∫ (x : Cfg N), ‖g i x‖ ^ 2 -/ simp [g]
  --> ⊢ ∀ (x : ι), x ≠ i → (ip (f i) (f x)).re - (ip (g i) (g x)).re = 0
  · intro j hj
    --> j : ι;  hj : j ≠ i  ⊢ (ip (f i) (f j)).re - (ip (g i) (g j)).re = 0
    rw [sub_eq_zero, ip_symm (g i), Complex.conj_re, ip, ip, eq_comm,
      ← integral_add_right_eq_self _ (v i + v j)]
    --> ⊢ (∫ (x : Cfg N), (starRingEnd ℂ) (g j (x + (v i + v j))) * g i (x + (v i + v j)) ∂volume).re = (∫ (x : Cfg N), (starRingEnd ℂ) (f i x) * f j x).re
    congr 2; funext k
    --> k : Cfg N
    --> ⊢ (starRingEnd ℂ) (g j (k + (v i + v j))) * g i (k + (v i + v j)) = (starRingEnd ℂ) (f i k) * f j k
    simp only [g, f, show k + (v i + v j) + -v j = k + v i by abel,
      show k + (v i + v j) + -v i = k + v j by abel, h i j hj.symm, h j i hj]
    --> ⊢ (starRingEnd ℂ) ((starRingEnd ℂ) (c j k * (starRingEnd ℂ) (Φ (k + v i)))) * (starRingEnd ℂ) (c i k * (starRingEnd ℂ) (Φ (k + v j))) = (starRingEnd ℂ) (c i k * Φ (k + v i)) * (c j k * Φ (k + v j))
    simp; /-> ⊢ c j k * (starRingEnd ℂ) (Φ (k + v i)) * ((starRingEnd ℂ) (c i k) * Φ (k + v j)) = (starRingEnd ℂ) (c i k) * (starRingEnd ℂ) (Φ (k + v i)) * (c j k * Φ (k + v j)) -/ ring

/-- The density fluctuation at momentum `q` is at least its free value, less errors. -/
lemma fluct (hΦ : MemLp Φ 2) (h1 : nn Φ = 1) (R : Fin N → ℝ) (q : Space) (a : ℂ) {η : ℝ} (hη : 0 < η) :
    ∑ i, (1 - 2 * mom Φ i (fun p => 1 - bl (R i) p) - mom Φ i fun p => bl (R i) p * bl (R i) (p + q)) ≤
      (1 + η) * nn (fun k => ∑ i, Φ (k + Pi.single i q) - a * Φ k) +
        (1 + η⁻¹) * nn fun k => ∑ i, ann Φ (R i) i (k, q) := by
  let m (i) (p : Space) := (1 - bl (R i) (p + q)) * bl (R i) p
  have hm (i) : Bd (m i) := ((out_bd _).shift q).mul (bl_bd _)
  let c (i p) := 1 - m i p
  have hc (i) : Bd (c i) := (Bd.const 1).sub (hm i)
  have e (i k) : ann Φ (R i) i (k, q) = m i (k i) * Φ (k + Pi.single i q) := by
    simp only [ann, m]; push_cast; /-> ⊢ (1 - ↑(bl (R i) (k i + q))) * Φ (k + Pi.single i q) * ↑(bl (R i) (k i)) = (1 - ↑(bl (R i) (k i + q))) * ↑(bl (R i) (k i)) * Φ (k + Pi.single i q) -/ ring
  have := commut (ι := Option (Fin N)) hΦ (fun o => o.elim 0 fun i => Pi.single i q)
    (fun o k => o.elim (-a) fun i => c i (k i))
    (by rintro (_ | i) F hF; /-> F : Cfg N → ℂ;  hF : MemLp F 2 volume  ⊢ MemLp (fun k => (none.elim (-a) fun i => ↑(c i (k i))) * F k) 2 volume -/ exacts [hF.const_mul _, (hc i).l2 hF i])
    (by rintro (_ | i) (_ | j) h k <;> simp at h <;> simp [h])
  --> this : ∑ i, ((nn fun k => (i.elim (-a) fun i_1 => ↑(c i_1 ((k + -i.elim 0 fun i => Pi.single i q) i_1))) * Φ k) - nn fun k => (i.elim (-a) fun i => ↑(c i (k i))) * Φ k) ≤ nn fun k => ∑ i, (i.elim (-a) fun i => ↑(c i (k i))) * Φ (k + i.elim 0 fun i => Pi.single i q)
  simp only [Fintype.sum_option, Option.elim, sub_self, zero_add, add_zero, Pi.add_apply, Pi.neg_apply,
    Pi.single_eq_same] at this
  --> this : ∑ x, ((nn fun k => ↑(c x (k x + -q)) * Φ k) - nn fun k => ↑(c x (k x)) * Φ k) ≤ nn fun k => -a * Φ k + ∑ x, ↑(c x (k x)) * Φ (k + Pi.single x q)
  refine le_trans (Finset.sum_le_sum fun i _ => ?_) (this.trans (nn_le ?_ ?_ (fun k => ?_) hη))
  --> i : Fin N;  x✝ : i ∈ Finset.univ
  --> ⊢ … ≤ (nn fun k => ↑(c i (k i + -q)) * Φ k) - nn fun k => ↑(c i (k i)) * Φ k
  · rw [nn_mom fun p => c i (p + -q), nn_mom]
    --> ⊢ … ≤ (mom Φ i fun p => c i (p + -q) * c i (p + -q)) - mom Φ i fun p => c i p * c i p
    have i1 := (((hc i).shift (-q)).mul ((hc i).shift (-q))).int hΦ i
    --> i1 : Integrable (fun k => c i (k i + -q) * c i (k i + -q) * ‖Φ k‖ ^ 2) volume
    have i2 := ((hc i).mul (hc i)).int hΦ i
    --> i2 : Integrable (fun k => c i (k i) * c i (k i) * ‖Φ k‖ ^ 2) volume
    have i3 := ((out_bd (R i)).int hΦ i).const_mul 2
    --> i3 : Integrable (fun x => 2 * ((1 - bl (R i) (x i)) * ‖Φ x‖ ^ 2)) volume
    have i4 := ((bl_bd (R i)).mul ((bl_bd (R i)).shift q)).int hΦ i
    --> i4 : Integrable (fun k => bl (R i) (k i) * bl (R i) (k i + q) * ‖Φ k‖ ^ 2) volume
    have := integral_mono (((nn_int hΦ).sub i3).sub i4) (i1.sub i2) fun k => by
      --> k : Cfg N
      --> ⊢ (((fun x => ‖Φ x‖ ^ 2) - fun x => 2 * ((1 - bl (R i) (x i)) * ‖Φ x‖ ^ 2)) - fun k => bl (R i) (k i) * bl (R i) (k i + q) * ‖Φ k‖ ^ 2) k ≤ ((fun k => c i (k i + -q) * c i (k i + -q) * ‖Φ k‖ ^ 2) - fun k => c i (k i) * c i (k i) * ‖Φ k‖ ^ 2) k
      simp only [Pi.sub_apply, c, m, neg_add_cancel_right]
      --> ⊢ ‖Φ k‖ ^ 2 - 2 * ((1 - bl (R i) (k i)) * ‖Φ k‖ ^ 2) - … ≤ (1 - (1 - bl (R i) (k i)) * bl (R i) (k i + -q)) * (1 - (1 - bl (R i) (k i)) * bl (R i) (k i + -q)) * ‖Φ k‖ ^ 2 - (1 - (1 - bl (R i) (k i + q)) * bl (R i) (k i)) * (1 - (1 - bl (R i) (k i + q)) * bl (R i) (k i)) * ‖Φ k‖ ^ 2
      rcases bl_cases (R i) (k i) with a | a <;> rcases bl_cases (R i) (k i + q) with b | b <;>
        rcases bl_cases (R i) (k i + -q) with d | d <;> rw [a, b, d] <;> nlinarith [sq_nonneg ‖Φ k‖]
    --> this : ∫ (x : Cfg N), (((fun x => ‖Φ x‖ ^ 2) - fun x => 2 * ((1 - bl (R i) (x i)) * ‖Φ x‖ ^ 2)) - fun k => bl (R i) (k i) * bl (R i) (k i + q) * ‖Φ k‖ ^ 2) x ≤ ∫ (x : Cfg N), ((fun k => c i (k i + -q) * c i (k i + -q) * ‖Φ k‖ ^ 2) - fun k => c i (k i) * c i (k i) * ‖Φ k‖ ^ 2) x
    rw [integral_sub' i1 i2, integral_sub' ((nn_int hΦ).sub i3) i4, integral_sub' (nn_int hΦ) i3,
      integral_const_mul, ← nn, h1] at this
    --> this : (1 - 2 * ∫ (a : Cfg N), (1 - bl (R i) (a i)) * ‖Φ a‖ ^ 2) - ∫ (a : Cfg N), bl (R i) (a i) * bl (R i) (a i + q) * ‖Φ a‖ ^ 2 ≤ (∫ (a : Cfg N), c i (a i + -q) * c i (a i + -q) * ‖Φ a‖ ^ 2) - ∫ (a : Cfg N), c i (a i) * c i (a i) * ‖Φ a‖ ^ 2
    exact this
  --> ⊢ MemLp (fun k => ∑ i, Φ (k + Pi.single i q) - a * Φ k) 2 volume
  · exact (memLp_finsetSum _ fun i _ => l2_shift hΦ _).sub (hΦ.const_mul a)
  --> ⊢ MemLp (fun k => ∑ i, ann Φ (R i) i (k, q)) 2 volume
  · simp only [e]; /-> ⊢ MemLp (fun k => ∑ x, ↑(m x (k x)) * Φ (k + Pi.single x q)) 2 volume -/ exact memLp_finsetSum _ fun i _ => (hm i).l2 (l2_shift hΦ _) i
  --> k : Cfg N
  --> ⊢ ‖-a * Φ k + ∑ x, ↑(c x (k x)) * Φ (k + Pi.single x q)‖ ≤ ‖…‖ + ‖∑ i, ann Φ (R i) i (k, q)‖
  · refine le_trans (le_of_eq ?_) (norm_sub_le _ _)
    --> ⊢ … = ‖… - ∑ i, ann Φ (R i) i (k, q)‖
    congr 1
    --> ⊢ -a * Φ k + ∑ x, ↑(c x (k x)) * Φ (k + Pi.single x q) = ∑ i, Φ (k + Pi.single i q) - a * Φ k - ∑ i, ann Φ (R i) i (k, q)
    simp only [e, c, Complex.ofReal_sub, sub_mul, Finset.sum_sub_distrib]; simp; /-> ⊢ -(a * Φ k) + (∑ x, Φ (k + Pi.single x q) - ∑ x, ↑(m x (k x)) * Φ (k + Pi.single x q)) = … - ∑ x, ↑(m x (k x)) * Φ (k + Pi.single x q) -/ ring

end EG
end

/-! From position space to momentum space. -/
noncomputable section
open MeasureTheory Real Filter Topology Function ComplexConjugate
open scoped ENNReal NNReal FourierTransform SchwartzMap
namespace EG
variable {N : ℕ}

abbrev Euc (N : ℕ) := PiLp 2 fun _ : Fin N => Space
def eu (N : ℕ) : Euc N ≃L[ℝ] Cfg N := PiLp.continuousLinearEquiv 2 ℝ _
def mu0 (N : ℕ) : Measure (Cfg N) := volume.map (eu N)
instance : (mu0 N).IsAddHaarMeasure := (eu N).isAddHaarMeasure_map _
def FT (f : Cfg N → ℂ) (k : Cfg N) : ℂ := ∫ x, ex (∑ i, inner ℝ (x i) (k i)) * f x ∂mu0 N
lemma eu_emb : MeasurableEmbedding (eu N) := (eu N).toHomeomorph.measurableEmbedding
lemma FT_eq (f : Cfg N → ℂ) (w : Euc N) : FT f (eu N w) = 𝓕 (f ∘ eu N) w := by
  rw [Real.fourier_eq', FT, mu0, eu_emb.integral_map]; /-> ⊢ ∫ (x : Euc N), ex (∑ i, inner ℝ ((eu N) x i) ((eu N) w i)) * f ((eu N) x) ∂volume = ∫ (v : Euc N), Complex.exp (↑(-2 * π * inner ℝ v w) * Complex.I) • (f ∘ ⇑(eu N)) v -/ rfl

def Test {E : Type*} [NormedAddCommGroup E] [NormedSpace ℝ E] (f : E → ℂ) : Prop :=
  ContDiff ℝ (⊤ : ℕ∞) f ∧ HasCompactSupport f
@[fun_prop] lemma smooth_ofReal : ContDiff ℝ (⊤ : ℕ∞) Complex.ofReal := Complex.ofRealCLM.contDiff
lemma test_real {E : Type*} [NormedAddCommGroup E] [NormedSpace ℝ E] {f : E → ℝ}
    (h : ContDiff ℝ (⊤ : ℕ∞) f) (c : HasCompactSupport f) : Test fun x => (f x : ℂ) :=
  ⟨by fun_prop, c.comp_left Complex.ofReal_zero⟩
def Test.sch {f : Cfg N → ℂ} (h : Test f) : 𝓢(Euc N, ℂ) :=
  HasCompactSupport.toSchwartzMap (f := f ∘ eu N) (h.2.comp_homeomorph (eu N).toHomeomorph)
    (h.1.comp (eu N).contDiff)
lemma Test.FT_eq {f : Cfg N → ℂ} (h : Test f) (w : Euc N) : FT f (eu N w) = 𝓕 h.sch w := EG.FT_eq f w

lemma Test.planch {f : Cfg N → ℂ} (h : Test f) : MemLp (FT f) 2 ∧ nn (FT f) = nn f := by
  obtain ⟨c, e⟩ : ∃ c : ℝ≥0, volume = c • mu0 N := ⟨_, Measure.isAddLeftInvariant_eq_smul _ _⟩
  constructor
  --> ⊢ MemLp (FT f) 2 volume
  · rw [e]
    --> ⊢ MemLp (FT f) 2 (c • mu0 N)
    refine MemLp.smul_measure (c := c) ?_ (by simp)
    --> ⊢ MemLp (FT f) 2 (mu0 N)
    rw [mu0, eu_emb.memLp_map_measure_iff, comp_def]
    --> ⊢ MemLp (fun x => FT f ((eu N) x)) 2 volume
    simp only [h.FT_eq]; /-> ⊢ MemLp (fun x => (𝓕 h.sch) x) 2 volume -/ exact (𝓕 h.sch).memLp 2 _
  --> ⊢ nn (FT f) = nn f
  · rw [nn, nn, e, integral_smul_nnreal_measure, integral_smul_nnreal_measure, mu0,
      eu_emb.integral_map, eu_emb.integral_map]
    --> ⊢ c • ∫ (x : Euc N), ‖FT f ((eu N) x)‖ ^ 2 ∂volume = c • ∫ (x : Euc N), ‖f ((eu N) x)‖ ^ 2 ∂volume
    simp only [h.FT_eq, SchwartzMap.integral_norm_sq_fourier]; /-> ⊢ c • ∫ (x : Euc N), ‖h.sch x‖ ^ 2 = c • ∫ (x : Euc N), ‖f ((eu N) x)‖ ^ 2 ∂volume -/ rfl

lemma FT_deriv {ψ : Cfg N → ℝ} (h : ContDiff ℝ (⊤ : ℕ∞) ψ) (c : HasCompactSupport ψ) (v k : Cfg N) :
    ‖FT (fun x => fderiv ℝ ψ x v) k‖ ^ 2 =
      4 * π ^ 2 * ((∑ i, inner ℝ (k i) (v i)) ^ 2 * ‖FT (fun x => ψ x) k‖ ^ 2) := by
  have t := test_real h c
  --> t : Test fun x => ↑(ψ x)
  obtain ⟨v, rfl⟩ := (eu N).surjective v
  --> v : Euc N
  --> ⊢ ‖FT (fun x => ↑((fderiv ℝ ψ x) ((eu N) v))) k‖ ^ 2 = 4 * π ^ 2 * ((∑ i, inner ℝ (k i) ((eu N) v i)) ^ 2 * ‖FT (fun x => ↑(ψ x)) k‖ ^ 2)
  obtain ⟨k, rfl⟩ := (eu N).surjective k
  --> k : Euc N
  --> ⊢ ‖FT … ((eu N) k)‖ ^ 2 = 4 * π ^ 2 * ((∑ i, inner ℝ ((eu N) k i) ((eu N) v i)) ^ 2 * ‖FT (fun x => ↑(ψ x)) ((eu N) k)‖ ^ 2)
  have e : (fun x => (fderiv ℝ ψ x (eu N v) : ℂ)) ∘ eu N = ⇑(LineDeriv.lineDerivOp v t.sch) := by
    funext x
    --> x : Euc N
    --> ⊢ ((fun x => ↑((fderiv ℝ ψ x) ((eu N) v))) ∘ ⇑(eu N)) x = (LineDeriv.lineDerivOp v t.sch) x
    have : HasFDerivAt t.sch _ x := (Complex.ofRealCLM.hasFDerivAt.comp x
      ((h.differentiable (by simp) _).hasFDerivAt.comp x (eu N).hasFDerivAt) :)
    --> this : HasFDerivAt (⇑t.sch) (Complex.ofRealCLM ∘SL fderiv ℝ ψ ((eu N) x) ∘SL ↑(eu N)) x
    rw [SchwartzMap.lineDerivOp_apply, (this.hasLineDerivAt v).lineDeriv]; /-> ⊢ … = (Complex.ofRealCLM ∘SL fderiv ℝ ψ ((eu N) x) ∘SL ↑(eu N)) v -/ rfl
  have : (inner ℝ · v).HasTemperateGrowth := by fun_prop
  rw [t.FT_eq, FT_eq, e, ← SchwartzMap.fourier_coe, SchwartzMap.fourier_lineDerivOp_eq,
    show ∑ i, inner ℝ (eu N k i) (eu N v i) = inner ℝ k v from rfl]
  --> ⊢ ‖((2 * ↑π * Complex.I) • (SchwartzMap.smulLeftCLM ℂ fun x => inner ℝ x v) (𝓕 t.sch)) k‖ ^ 2 = 4 * π ^ 2 * (inner ℝ k v ^ 2 * ‖(𝓕 t.sch) k‖ ^ 2)
  simp [this, mul_pow]; /-> ⊢ 2 ^ 2 = 4 ∨ inner ℝ k v = 0 ∨ (𝓕 t.sch) k = 0 -/ norm_num

lemma ex_single (x k : Cfg N) (i : Fin N) (q : Space) :
    ex (∑ l, inner ℝ (x l) ((k + Pi.single i q : Cfg N) l)) = ex (∑ l, inner ℝ (x l) (k l)) * pw q (x i) := by
  simp only [Pi.add_apply, inner_add_right, Finset.sum_add_distrib, ex_add]
  --> ⊢ ex (∑ x_1, inner ℝ (x x_1) (k x_1)) * ex (∑ x_1, inner ℝ (x x_1) (Pi.single i q x_1)) = …
  congr 1
  --> ⊢ ex (∑ x_1, inner ℝ (x x_1) (Pi.single i q x_1)) = pw q (x i)
  rw [Fintype.sum_eq_single i (by intro j h; simp [h])]; /-> ⊢ ex (inner ℝ (x i) (Pi.single i q i)) = pw q (x i) -/ simp [pw]

lemma FT_anti {f : Cfg N → ℂ} {i j : Fin N} (h : ∀ x, f (x ∘ Equiv.swap i j) = -f x) (k : Cfg N) :
    FT f (k ∘ Equiv.swap i j) = -FT f k := by
  have oo (x : Cfg N) : (x ∘ Equiv.swap i j) ∘ Equiv.swap i j = x := by funext l; /-> l : Fin N  ⊢ ((x ∘ ⇑(Equiv.swap i j)) ∘ ⇑(Equiv.swap i j)) l = x l -/ simp
  have mp := invol_mp (mu0 N) (f := fun x => x ∘ Equiv.swap i j) ⟨fun _ _ => rfl, fun _ _ => rfl⟩ oo
  --> mp : MeasurePreserving (fun x => x ∘ ⇑(Equiv.swap i j)) (mu0 N) (mu0 N)
  rw [FT, FT, ← integral_neg,
    ← MeasurePreserving.integral_comp' (f := MeasurableEquiv.ofInvolutive (fun x : Cfg N => x ∘ Equiv.swap i j) oo mp.measurable) mp]
  --> ⊢ ∫ (x : Cfg N), ex (∑ i_1, inner ℝ ((MeasurableEquiv.ofInvolutive (fun x => x ∘ ⇑(Equiv.swap i j)) oo ⋯) x i_1) ((k ∘ ⇑(Equiv.swap i j)) i_1)) * f ((MeasurableEquiv.ofInvolutive (fun x => x ∘ ⇑(Equiv.swap i j)) oo ⋯) x) ∂mu0 N = ∫ (a : Cfg N), -(ex (∑ i, inner ℝ (a i) (k i)) * f a) ∂mu0 N
  congr 1; funext x
  --> x : Cfg N  ⊢ … = -(ex (∑ i, inner ℝ (x i) (k i)) * f x)
  change ex (∑ l, inner ℝ (x (Equiv.swap i j l)) (k (Equiv.swap i j l))) * f (x ∘ Equiv.swap i j) = _
  --> ⊢ ex (∑ l, inner ℝ (x ((Equiv.swap i j) l)) (k ((Equiv.swap i j) l))) * f (x ∘ ⇑(Equiv.swap i j)) = …
  rw [h, Equiv.sum_comp (Equiv.swap i j) fun l => inner ℝ (x l) (k l), mul_neg]

lemma FT_kinetic {ψ : Cfg N → ℝ} (h : ContDiff ℝ (⊤ : ℕ∞) ψ) (c : HasCompactSupport ψ) :
    (∀ i, Integrable fun k : Cfg N => ‖k i‖ ^ 2 * ‖FT (fun x => ψ x) k‖ ^ 2) ∧
      kinetic ψ = 2 * π ^ 2 * ∑ i, mom (FT fun x => ψ x) i fun p => ‖p‖ ^ 2 := by
  let D (i : Fin N) (l : Fin 3) (x) : ℂ := fderiv ℝ ψ x (Pi.single i (EuclideanSpace.single l 1))
  have t (i l) : Test (D i l) :=
    test_real ((h.fderiv_right (by simp)).clm_apply contDiff_const) (c.fderiv_apply ℝ _)
  have e (i) (k : Cfg N) : ‖k i‖ ^ 2 * ‖FT (fun x => ψ x) k‖ ^ 2 = (∑ l, ‖FT (D i l) k‖ ^ 2) / (4 * π ^ 2) := by
    rw [EuclideanSpace.norm_sq_eq, Finset.sum_mul, Finset.sum_div]
    --> ⊢ ∑ i_1, ‖(k i).ofLp i_1‖ ^ 2 * ‖FT (fun x => ↑(ψ x)) k‖ ^ 2 = ∑ i_1, ‖FT (D i i_1) k‖ ^ 2 / (4 * π ^ 2)
    refine Finset.sum_congr rfl fun l _ => ?_
    --> l : Fin 3;  x✝ : l ∈ Finset.univ
    --> ⊢ ‖(k i).ofLp l‖ ^ 2 * ‖FT (fun x => ↑(ψ x)) k‖ ^ 2 = ‖FT (D i l) k‖ ^ 2 / (4 * π ^ 2)
    rw [FT_deriv h c, Fintype.sum_eq_single i (by intro j h; /-> j : Fin N;  h : j ≠ i  ⊢ inner ℝ (k j) (Pi.single i (EuclideanSpace.single l 1) j) = 0 -/ simp [h])]
    --> ⊢ … = 4 * π ^ 2 * (inner ℝ (k i) (Pi.single i (EuclideanSpace.single l 1) i) ^ 2 * ‖FT (fun x => ↑(ψ x)) k‖ ^ 2) / (4 * π ^ 2)
    simp [EuclideanSpace.inner_single_right]
  simp only [mom, e]
  --> ⊢ (∀ (i : Fin N), Integrable (fun k => (∑ l, ‖FT (D i l) k‖ ^ 2) / (4 * π ^ 2)) volume) ∧ kinetic ψ = 2 * π ^ 2 * ∑ i, ∫ (k : Cfg N), (∑ l, ‖FT (D i l) k‖ ^ 2) / (4 * π ^ 2)
  refine ⟨fun i => (integrable_finsetSum _ fun l _ => nn_int (t i l).planch.1).div_const _, ?_⟩
  --> ⊢ kinetic ψ = 2 * π ^ 2 * ∑ i, ∫ (k : Cfg N), (∑ l, ‖FT (D i l) k‖ ^ 2) / (4 * π ^ 2)
  have I (i l) := nn_int ((t i l).1.continuous.memLp_of_hasCompactSupport (t i l).2)
  --> I : ∀ (i : Fin N) (l : Fin 3), Integrable (fun x => ‖D i l x‖ ^ 2) volume
  rw [show kinetic ψ = 1 / 2 * ∫ x, ∑ i, ∑ l, ‖D i l x‖ ^ 2 by simp [kinetic, D],
    integral_finsetSum _ fun i _ => integrable_finsetSum _ fun l _ => I i l, Finset.mul_sum, Finset.mul_sum]
  --> ⊢ ∑ i, 1 / 2 * ∫ (a : Cfg N), ∑ i_1, ‖D i i_1 a‖ ^ 2 = ∑ i, 2 * π ^ 2 * …
  refine Finset.sum_congr rfl fun i _ => ?_
  --> i : Fin N;  x✝ : i ∈ Finset.univ
  --> ⊢ 1 / 2 * ∫ (a : Cfg N), ∑ i_1, ‖D i i_1 a‖ ^ 2 = 2 * π ^ 2 * ∫ (k : Cfg N), (∑ l, ‖FT (D i l) k‖ ^ 2) / (4 * π ^ 2)
  rw [integral_div, integral_finsetSum _ fun l _ => I i l,
    integral_finsetSum _ fun l _ => nn_int (t i l).planch.1]
  --> ⊢ 1 / 2 * ∑ i_1, ∫ (a : Cfg N), ‖D i i_1 a‖ ^ 2 = 2 * π ^ 2 * ((∑ i_1, ∫ (a : Cfg N), ‖FT (D i i_1) a‖ ^ 2) / (4 * π ^ 2))
  have this (l) := (t i l).planch.2
  --> this : ∀ (l : Fin 3), nn (FT (D i l)) = nn (D i l)
  simp only [nn] at this
  --> this : ∀ (l : Fin 3), ∫ (x : Cfg N), ‖FT (D i l) x‖ ^ 2 = ∫ (x : Cfg N), ‖D i l x‖ ^ 2
  simp only [this]; field_simp; /-> ⊢ (∑ x, ∫ (a : Cfg N), ‖D i x a‖ ^ 2) * 4 = 2 ^ 2 * ∑ x, ∫ (a : Cfg N), ‖D i x a‖ ^ 2 -/ ring

lemma FT_fluct {f : Cfg N → ℂ} (t : Test f) (q : Space) (a : ℂ) :
    nn (fun k => ∑ i, FT f (k + Pi.single i q) - a * FT f k) =
      nn fun x : Cfg N => (∑ i, pw q (x i) - a) * f x := by
  have := t.1
  --> this : ContDiff ℝ (↑⊤) f
  have c := t.1.continuous
  --> c : Continuous f
  rw [← (Test.planch (f := fun x : Cfg N => (∑ i, pw q (x i) - a) * f x) ⟨by fun_prop, t.2.mul_left⟩).2]
  --> ⊢ (nn fun k => ∑ i, FT f (k + Pi.single i q) - a * FT f k) = nn (FT fun x => (∑ i, pw q (x i) - a) * f x)
  congr 1; funext k
  --> k : Cfg N  ⊢ ∑ i, FT f (k + Pi.single i q) - a * FT f k = FT (fun x => (∑ i, pw q (x i) - a) * f x) k
  have I (g : Cfg N → ℂ) (hg : Continuous g) : Integrable (fun x => g x * f x) (mu0 N) :=
    (hg.mul c).integrable_of_hasCompactSupport t.2.mul_left
  simp only [FT, ex_single]
  --> ⊢ ∑ i, ∫ (x : Cfg N), ex (∑ l, inner ℝ (x l) (k l)) * pw q (x i) * f x ∂mu0 N - a * ∫ (x : Cfg N), ex (∑ i, inner ℝ (x i) (k i)) * f x ∂mu0 N = ∫ (x : Cfg N), ex (∑ i, inner ℝ (x i) (k i)) * ((∑ i, pw q (x i) - a) * f x) ∂mu0 N
  rw [← integral_finsetSum _ fun i _ => I _ (by fun_prop), ← integral_const_mul,
    ← integral_sub (integrable_finsetSum _ fun i _ => I _ (by fun_prop)) ((I _ (by fun_prop)).const_mul _)]
  --> ⊢ ∫ (a_1 : Cfg N), ∑ i, ex (∑ l, inner ℝ (a_1 l) (k l)) * pw q (a_1 i) * f a_1 - a * (ex (∑ i, inner ℝ (a_1 i) (k i)) * f a_1) ∂mu0 N = …
  congr 1; funext x
  --> x : Cfg N
  --> ⊢ ∑ i, ex (∑ l, inner ℝ (x l) (k l)) * pw q (x i) * f x - a * (ex (∑ i, inner ℝ (x i) (k i)) * f x) = …
  rw [← Finset.sum_mul, ← Finset.mul_sum]; /-> ⊢ (ex (∑ l, inner ℝ (x l) (k l)) * ∑ i, pw q (x i)) * f x - … = … -/ ring

lemma FT_rep {f : Cfg N → ℂ} (t : Test f) {K : Space → ℂ} (hK : Integrable K) (i : Fin N)
    (h : ∀ x, f x ≠ 0 → 𝓕 K (x i) = 1) (k : Cfg N) : ∫ y, K y * FT f (k + Pi.single i y) = FT f k := by
  simp only [FT, ex_single, ← integral_const_mul]
  --> ⊢ ∫ (y : Space), ∫ (a : Cfg N), K y * (ex (∑ l, inner ℝ (a l) (k l)) * pw y (a i) * f a) ∂mu0 N = ∫ (x : Cfg N), ex (∑ i, inner ℝ (x i) (k i)) * f x ∂mu0 N
  rw [integral_integral_swap]
  --> ⊢ ∫ (y : Cfg N), ∫ (x : Space), K x * (ex (∑ l, inner ℝ (y l) (k l)) * pw x (y i) * f y) ∂mu0 N = …
  · congr 1; funext x
    --> x : Cfg N
    --> ⊢ ∫ (x_1 : Space), K x_1 * (ex (∑ l, inner ℝ (x l) (k l)) * pw x_1 (x i) * f x) = ex (∑ i, inner ℝ (x i) (k i)) * f x
    by_cases hx : f x = 0
    --> hx : f x = 0
    · simp [hx]
    --> hx : ¬f x = 0
    rw [← mul_one (ex _ * f x), ← h x hx, fourier_pw, ← integral_const_mul]
    --> ⊢ … = ∫ (a : Space), ex (∑ i, inner ℝ (x i) (k i)) * f x * (pw (x i) a * K a)
    congr 1; funext y; rw [pw_comm]; /-> y : Space  ⊢ K y * (ex (∑ l, inner ℝ (x l) (k l)) * pw (x i) y * f x) = ex (∑ i, inner ℝ (x i) (k i)) * f x * (pw (x i) y * K y) -/ ring
  --> ⊢ Integrable (uncurry fun y a => K y * (ex (∑ l, inner ℝ (a l) (k l)) * pw y (a i) * f a)) (volume.prod (mu0 N))
  · have := (hK.mul_prod (t.1.continuous.integrable_of_hasCompactSupport t.2 (μ := mu0 N))).mul_bdd (c := 1)
      (g := fun z => ex (∑ l, inner ℝ (z.2 l) (k l)) * pw z.1 (z.2 i))
      (Continuous.aestronglyMeasurable (by fun_prop)) (by simp)
    --> this : Integrable (fun x => K x.1 * f x.2 * (ex (∑ l, inner ℝ (x.2 l) (k l)) * pw x.1 (x.2 i))) (volume.prod (mu0 N))
    exact this.congr (.of_forall fun z => by simp only [uncurry]; /-> z : Space × Cfg N  ⊢ K z.1 * f z.2 * (ex (∑ l, inner ℝ (z.2 l) (k l)) * pw z.1 (z.2 i)) = K z.1 * (ex (∑ l, inner ℝ (z.2 l) (k l)) * pw z.1 (z.2 i) * f z.2) -/ ring)

lemma exists_kernel {A : Set Space} (hA : IsCompact A) {c : ℝ} (hc : volume A < ENNReal.ofReal c) :
    ∃ K : Space → ℂ, Integrable K ∧ MemLp K 2 ∧ nn K ≤ c ∧ ∀ x ∈ A, 𝓕 K x = 1 := by
  obtain ⟨U, h1, h2, h3⟩ := A.exists_isOpen_lt_of_lt _ hc
  --> U : Set Space;  h1 : U ⊇ A;  h2 : IsOpen U;  h3 : volume U < ENNReal.ofReal c
  obtain ⟨B, b1, b2, b3⟩ := exists_compact_between hA h2 h1
  --> B : Set Space;  b1 : IsCompact B;  b2 : A ⊆ interior B;  b3 : B ⊆ U
  obtain ⟨f, f0, f1, f2⟩ := exists_contMDiffMap_zero_one_of_isClosed (modelWithCornersSelf ℝ Space) (n := ⊤)
    (isOpen_interior (s := B)).isClosed_compl hA.isClosed (disjoint_compl_left.mono_right b2)
  --> f : ContMDiffMap (modelWithCornersSelf ℝ Space) (modelWithCornersSelf ℝ ℝ) Space ℝ ↑⊤
  --> f0 : Set.EqOn (⇑f) 0 (interior B)ᶜ;  f1 : Set.EqOn (⇑f) 1 A;  f2 : ∀ (x : Space), f x ∈ Set.Icc 0 1
  have f3 (x) (hx : x ∉ B) : f x = 0 := f0 fun h => hx (interior_subset h)
  have t := test_real f.contMDiff.contDiff (HasCompactSupport.intro b1 f3)
  --> t : Test fun x => ↑(f x)
  let F := t.2.toSchwartzMap t.1
  refine ⟨(𝓕⁻ F : 𝓢(Space, ℂ)), (𝓕⁻ F).integrable, (𝓕⁻ F).memLp 2 _, ?_, fun x hx => ?_⟩
  --> ⊢ nn ⇑(𝓕⁻ F) ≤ c
  · rw [nn, ← SchwartzMap.integral_norm_sq_fourier, FourierTransform.fourier_fourierInv_eq]
    --> ⊢ ∫ (ξ : Space), ‖F ξ‖ ^ 2 ≤ c
    refine le_trans ?_ (ENNReal.toReal_lt_of_lt_ofReal ((measure_mono b3).trans_lt h3)).le
    --> ⊢ ∫ (ξ : Space), ‖F ξ‖ ^ 2 ≤ (volume B).toReal
    rw [← Measure.real, ← integral_indicator_one b1.measurableSet]
    --> ⊢ ∫ (ξ : Space), ‖F ξ‖ ^ 2 ≤ ∫ (x : Space), B.indicator 1 x ∂volume
    refine integral_mono (nn_int (F.memLp 2 _))
      ((integrable_indicator_iff b1.measurableSet).2 (integrableOn_const b1.measure_lt_top.ne)) fun x => ?_
    --> x : Space  ⊢ ‖F x‖ ^ 2 ≤ B.indicator 1 x
    change ‖(f x : ℂ)‖ ^ 2 ≤ _
    --> ⊢ ‖↑(f x)‖ ^ 2 ≤ B.indicator 1 x
    by_cases hx : x ∈ B
    --> hx : x ∈ B
    · simpa [hx, abs_of_nonneg (f2 x).1] using (f2 x).2
    --> hx : x ∉ B
    · simp [hx, f3 x hx]
  --> x : Space;  hx : x ∈ A  ⊢ 𝓕 (⇑(𝓕⁻ F)) x = 1
  · rw [← SchwartzMap.fourier_coe, FourierTransform.fourier_fourierInv_eq]
    --> ⊢ F x = 1
    change (f x : ℂ) = 1
    simp [f1 hx]

lemma fourier_cont {f : Space → ℂ} (h : Integrable f) : Continuous (𝓕 f) :=
  VectorFourier.fourierIntegral_continuous Real.continuous_fourierChar continuous_inner h

lemma plancherel {f : Space → ℂ} (h1 : Integrable f) (h2 : MemLp f 2) : MemLp (𝓕 f) 2 ∧ nn (𝓕 f) = nn f := by
  have e : ⇑(𝓕 (h2.toLp f) : Lp ℂ 2 (volume : Measure Space)) =ᵐ[volume] 𝓕 f := by
    refine ae_eq_of_integral_contDiff_smul_eq ((Lp.memLp _).locallyIntegrable one_le_two)
      (fourier_cont h1).locallyIntegrable fun g g1 g2 => ?_
    --> g : Space → ℝ;  g1 : ContDiff ℝ (↑⊤) g;  g2 : HasCompactSupport g
    --> ⊢ ∫ (x : Space), g x • ↑↑(𝓕 (MemLp.toLp f h2)) x = ∫ (x : Space), g x • 𝓕 f x
    have t := test_real g1 g2
    --> t : Test fun x => ↑(g x)
    let G := t.2.toSchwartzMap t.1
    have a := congr($(Lp.fourier_toTemperedDistribution_eq (h2.toLp f)) G)
    --> a : (𝓕 (Lp.toTemperedDistribution (MemLp.toLp f h2))) G = (Lp.toTemperedDistribution (𝓕 (MemLp.toLp f h2))) G
    rw [TemperedDistribution.fourier_apply, Lp.toTemperedDistribution_apply, Lp.toTemperedDistribution_apply] at a
    --> a : ∫ (x : Space), (𝓕 G) x • ↑↑(MemLp.toLp f h2) x = ∫ (x : Space), G x • ↑↑(𝓕 (MemLp.toLp f h2)) x
    have b : ∫ x, 𝓕 G x • f x = ∫ x, G x • 𝓕 f x := by
      simpa using! VectorFourier.integral_fourierIntegral_smul_eq_flip (L := innerₗ Space)
        Real.continuous_fourierChar continuous_inner (G.integrable (μ := volume)) h1
    refine a.symm.trans (Eq.trans (integral_congr_ae ?_) b)
    --> ⊢ (fun x => (𝓕 G) x • ↑↑(MemLp.toLp f h2) x) =ᵐ[volume] fun a => (𝓕 G) a • f a
    filter_upwards [h2.coeFn_toLp] with x hx; /-> x : Space;  hx : ↑↑(MemLp.toLp f h2) x = f x  ⊢ (𝓕 G) x • ↑↑(MemLp.toLp f h2) x = (𝓕 G) x • f x -/ rw [hx]
  have n {F : Lp (α := Space) ℂ 2} {g} (e : F =ᵐ[volume] g) : (nn g : ℂ) = inner ℂ F F := by
    rw [← ip_self, L2.inner_def]
    --> ⊢ ip g g = ∫ (a : Space), inner ℂ (↑↑F a) (↑↑F a) ∂volume
    refine integral_congr_ae ?_
    --> ⊢ (fun x => (starRingEnd ℂ) (g x) * g x) =ᵐ[volume] fun a => inner ℂ (↑↑F a) (↑↑F a)
    filter_upwards [e] with x hx; /-> x : Space;  hx : ↑↑F x = g x  ⊢ (starRingEnd ℂ) (g x) * g x = inner ℂ (↑↑F x) (↑↑F x) -/ rw [hx, RCLike.inner_apply']
  refine ⟨(Lp.memLp _).ae_eq e, Complex.ofReal_injective ?_⟩
  --> ⊢ ↑(nn (𝓕 f)) = ↑(nn f)
  rw [n e, n h2.coeFn_toLp, Lp.inner_fourier_eq]

end EG
end

/-! Integrals over balls, including Dirac's exchange integral. -/
noncomputable section
open MeasureTheory Real Filter Topology Function Set
namespace EG

lemma radial {R : ℝ} (hR : 0 ≤ R) (f : ℝ → ℝ) (a b c d e : ℝ)
    (h : ∀ r, 0 < r → r ^ 2 * f r = if r < R then a + b * r + c * r ^ 2 + d * r ^ 3 + e * r ^ 4 else 0) :
    Integrable (fun x : Space => f ‖x‖) ∧
      ∫ x : Space, f ‖x‖ = 4 * π * (a * R + b * R ^ 2 / 2 + c * R ^ 3 / 3 + d * R ^ 4 / 4 + e * R ^ 5 / 5) := by
  let g (r : ℝ) := a + b * r ^ 1 + c * r ^ 2 + d * r ^ 3 + e * r ^ 4
  have E : EqOn (fun y : ℝ => y ^ (Module.finrank ℝ Space - 1) • f y) ((Iio R).indicator g) (Ioi 0) :=
    fun r hr => by simpa [indicator, g] using h r hr
  rw [integrable_fun_norm_addHaar, integral_fun_norm_addHaar, integrableOn_congr_fun E measurableSet_Ioi,
    setIntegral_congr_fun measurableSet_Ioi E, setIntegral_indicator measurableSet_Iio,
    integrableOn_indicator_iff measurableSet_Iio, Ioi_inter_Iio, Iio_inter_Ioi, ← integral_Ioc_eq_integral_Ioo,
    ← intervalIntegral.integral_of_le hR, ← integral_indicator_one measurableSet_ball, ← bl_eq,
    bl_integral zero_le_one]
  --> ⊢ IntegrableOn g (Ioo 0 R) volume ∧ Module.finrank ℝ Space • vb 1 • ∫ (x : ℝ) in 0..R, g x = …
  refine ⟨(Continuous.integrableOn_Icc (by fun_prop)).mono_set Ioo_subset_Icc_self, ?_⟩
  --> ⊢ Module.finrank ℝ Space • vb 1 • ∫ (x : ℝ) in 0..R, g x = 4 * π * (a * R + b * R ^ 2 / 2 + c * R ^ 3 / 3 + d * R ^ 4 / 4 + e * R ^ 5 / 5)
  simp only [g]
  --> ⊢ Module.finrank ℝ Space • vb 1 • ∫ (r : ℝ) in 0..R, a + b * r ^ 1 + c * r ^ 2 + d * r ^ 3 + e * r ^ 4 = …
  repeat rw [intervalIntegral.integral_add (Continuous.intervalIntegrable (by fun_prop) _ _)
    (Continuous.intervalIntegrable (by fun_prop) _ _)]
  --> ⊢ Module.finrank ℝ Space • vb 1 • (((((∫ (x : ℝ) in 0..R, a) + ∫ (x : ℝ) in 0..R, b * x ^ 1) + ∫ (x : ℝ) in 0..R, c * x ^ 2) + ∫ (x : ℝ) in 0..R, d * x ^ 3) + ∫ (x : ℝ) in 0..R, e * x ^ 4) = …
  simp only [intervalIntegral.integral_const_mul, integral_pow]
  --> ⊢ Module.finrank ℝ Space • vb 1 • ((∫ (x : ℝ) in 0..R, a) + b * ((R ^ (1 + 1) - 0 ^ (1 + 1)) / (↑1 + 1)) + c * ((R ^ (2 + 1) - 0 ^ (2 + 1)) / (↑2 + 1)) + d * ((R ^ (3 + 1) - 0 ^ (3 + 1)) / (↑3 + 1)) + e * ((R ^ (4 + 1) - 0 ^ (4 + 1)) / (↑4 + 1))) = …
  simp [vb]; /-> ⊢ 3 * (4 * π / 3 * (R * a + b * (R ^ 2 / (1 + 1)) + c * (R ^ 3 / (2 + 1)) + d * (R ^ 4 / (3 + 1)) + e * (R ^ 5 / (4 + 1)))) = … -/ ring

lemma ov_axis {R d : ℝ} (hR : 0 ≤ R) (h0 : 0 ≤ d) (hd : d < 2 * R) :
    ov R (EuclideanSpace.single 0 d) = π * (4 * R ^ 3 / 3 - R ^ 2 * d + d ^ 3 / 12) := by
  let e : ℝ × EuclideanSpace ℝ (Fin 2) ≃ᵐ Space :=
    (((MeasurableEquiv.refl ℝ).prodCongr (MeasurableEquiv.toLp 2 _).symm).trans
      (MeasurableEquiv.piFinSuccAbove (fun _ : Fin 3 => ℝ) 0).symm).trans (MeasurableEquiv.toLp 2 _)
  have mp : MeasurePreserving e := (PiLp.volume_preserving_toLp _).comp
    ((volume_preserving_piFinSuccAbove (fun _ : Fin 3 => ℝ) 0).symm.comp
      ((MeasurePreserving.id volume).prod (PiLp.volume_preserving_ofLp _)))
  have I := mp.integrable_comp_of_integrable (ov_int R (EuclideanSpace.single 0 d))
  --> I : Integrable ((fun p => bl R p * bl R (p + EuclideanSpace.single 0 d)) ∘ ⇑e) volume
  rw [ov, ← mp.integral_comp']
  --> ⊢ ∫ (x : ℝ × EuclideanSpace ℝ (Fin 2)), bl R (e x) * bl R (e x + EuclideanSpace.single 0 d) ∂volume = …
  refine (integral_prod _ I).trans ?_
  --> ⊢ ∫ (x : ℝ) (y : EuclideanSpace ℝ (Fin 2)), ((fun p => bl R p * bl R (p + EuclideanSpace.single 0 d)) ∘ ⇑e) (x, y) = …
  let m (x : ℝ) := min (R ^ 2 - x ^ 2) (R ^ 2 - (x + d) ^ 2)
  have A (x y) : bl R (e (x, y)) * bl R (e (x, y) + EuclideanSpace.single 0 d) =
      (Metric.ball 0 √(m x)).indicator 1 y := by
    have e0 : e (x, y) 0 = x := rfl
    have e1 : e (x, y) 1 = y 0 := rfl
    have e2 : e (x, y) 2 = y 1 := rfl
    simp only [bl, indicator, mem_ball_zero_iff, Real.lt_sqrt (norm_nonneg _),
      ← sq_lt_sq₀ (norm_nonneg _) hR, EuclideanSpace.norm_sq_eq, ite_zero_mul_ite_zero]
    --> ⊢ (if ∑ x_1, ‖(e (x, y)).ofLp x_1‖ ^ 2 < R ^ 2 ∧ ∑ x_1, ‖….ofLp x_1‖ ^ 2 < R ^ 2 then 1 * 1 else 0) = if ∑ x, ‖y.ofLp x‖ ^ 2 < m x then 1 y else 0
    refine if_congr ?_ (by simp) rfl
    --> ⊢ … ↔ ∑ x, ‖y.ofLp x‖ ^ 2 < m x
    simp [m, Fin.sum_univ_three, e0, e1, e2]
    --> ⊢ x ^ 2 + y.ofLp 0 ^ 2 + y.ofLp 1 ^ 2 < R ^ 2 ∧ (x + d) ^ 2 + y.ofLp 0 ^ 2 + y.ofLp 1 ^ 2 < R ^ 2 ↔ y.ofLp 0 ^ 2 + y.ofLp 1 ^ 2 < R ^ 2 - x ^ 2 ∧ y.ofLp 0 ^ 2 + y.ofLp 1 ^ 2 < R ^ 2 - (x + d) ^ 2
    refine and_congr ?_ ?_ <;> constructor <;> intro h <;> linarith
  simp only [comp, A, integral_indicator_one measurableSet_ball, Measure.real, EuclideanSpace.volume_ball_fin_two,
    ENNReal.toReal_mul, ENNReal.toReal_pow, ENNReal.toReal_ofReal (sqrt_nonneg _),
    ENNReal.toReal_ofReal pi_pos.le, Real.sq_sqrt', integral_mul_const]
  --> ⊢ (∫ (a : ℝ), max (m a) 0) * π = π * (4 * R ^ 3 / 3 - R ^ 2 * d + d ^ 3 / 12)
  have c : Continuous fun x => max (m x) 0 := by fun_prop
  rw [← intervalIntegral.integral_eq_integral_of_support_subset (a := -R) (b := R - d),
    ← intervalIntegral.integral_add_adjacent_intervals (b := -d / 2) (c.intervalIntegrable _ _) (c.intervalIntegrable _ _),
    intervalIntegral.integral_congr (a := -R) (g := fun x => R ^ 2 - x ^ 2),
    intervalIntegral.integral_congr (b := R - d) (g := fun x => R ^ 2 - (x + d) ^ 2),
    intervalIntegral.integral_comp_add_right fun x => R ^ 2 - x ^ 2]
  --> ⊢ ((∫ (x : ℝ) in -R..-d / 2, R ^ 2 - x ^ 2) + ∫ (x : ℝ) in -d / 2 + d..R - d + d, R ^ 2 - x ^ 2) * π = …
  · simp; /-> ⊢ ((-d / 2 + R) * R ^ 2 - ((-d / 2) ^ 3 - (-R) ^ 3) / (2 + 1) + ((R - (-d / 2 + d)) * R ^ 2 - (R ^ 3 - (-d / 2 + d) ^ 3) / (2 + 1))) * π = … -/ ring
  --> ⊢ EqOn (fun x => max (m x) 0) (fun x => R ^ 2 - (x + d) ^ 2) (uIcc (-d / 2) (R - d))
  · intro x hx; rw [uIcc_of_le (by linarith)] at hx; obtain ⟨a, b⟩ := hx
    --> x : ℝ;  a : -d / 2 ≤ x;  b : x ≤ R - d  ⊢ (fun x => max (m x) 0) x = (fun x => R ^ 2 - (x + d) ^ 2) x
    simp only [m]; /-> ⊢ max (min (R ^ 2 - x ^ 2) (R ^ 2 - (x + d) ^ 2)) 0 = R ^ 2 - (x + d) ^ 2 -/ rw [min_eq_right (by nlinarith), max_eq_left (by nlinarith)]
  --> ⊢ EqOn (fun x => max (m x) 0) (fun x => R ^ 2 - x ^ 2) (uIcc (-R) (-d / 2))
  · intro x hx; rw [uIcc_of_le (by linarith)] at hx; obtain ⟨a, b⟩ := hx
    --> x : ℝ;  a : -R ≤ x;  b : x ≤ -d / 2  ⊢ (fun x => max (m x) 0) x = (fun x => R ^ 2 - x ^ 2) x
    simp only [m]; /-> ⊢ max (min (R ^ 2 - x ^ 2) (R ^ 2 - (x + d) ^ 2)) 0 = R ^ 2 - x ^ 2 -/ rw [min_eq_left (by nlinarith), max_eq_left (by nlinarith)]
  --> ⊢ (support fun a => max (m a) 0) ⊆ Ioc (-R) (R - d)
  · intro x hx
    --> x : ℝ;  hx : x ∈ support fun a => max (m a) 0  ⊢ x ∈ Ioc (-R) (R - d)
    have : 0 < m x := by by_contra h; /-> h : ¬0 < m x  ⊢ False -/ exact hx (max_eq_right (not_lt.1 h))
    obtain ⟨a, b⟩ := lt_min_iff.1 this
    --> a : 0 < R ^ 2 - x ^ 2;  b : 0 < R ^ 2 - (x + d) ^ 2
    constructor <;> nlinarith

lemma ov_eq {R : ℝ} (hR : 0 ≤ R) (q : Space) :
    ov R q = if ‖q‖ < 2 * R then π * (4 * R ^ 3 / 3 - R ^ 2 * ‖q‖ + ‖q‖ ^ 3 / 12) else 0 := by
  split_ifs with h
  --> h : ‖q‖ < 2 * R  ⊢ ov R q = π * (4 * R ^ 3 / 3 - R ^ 2 * ‖q‖ + ‖q‖ ^ 3 / 12)
  · obtain ⟨L, hL⟩ : ∃ L : Space ≃ₗᵢ[ℝ] Space, L q = EuclideanSpace.single 0 ‖q‖ :=
      ⟨_, Submodule.reflection_sub (by simp)⟩
    rw [← ov_axis hR (norm_nonneg q) h, ← hL, eq_comm, ov,
      ← L.measurePreserving.integral_comp L.toHomeomorph.measurableEmbedding]
    --> ⊢ ∫ (x : Space), bl R (L x) * bl R (L x + L q) ∂volume = ov R q
    simp only [ov, bl, ← map_add, L.norm_map]
  --> h : ¬‖q‖ < 2 * R  ⊢ ov R q = 0
  · refine integral_eq_zero_of_ae (.of_forall fun p => ?_)
    --> p : Space  ⊢ (fun p => bl R p * bl R (p + q)) p = 0 p
    have := norm_sub_le (p + q) p
    --> this : ‖p + q - p‖ ≤ ‖p + q‖ + ‖p‖
    simp only [bl]; split_ifs <;> simp at this ⊢; /-> h✝¹ : ‖p‖ < R;  h✝ : ‖p + q‖ < R;  this : ‖q‖ ≤ ‖p + q‖ + ‖p‖  ⊢ False -/ linarith

lemma dirac_int {R : ℝ} (hR : 0 ≤ R) :
    Integrable (fun q => ck q * ov R q) ∧ ∫ q, ck q * ov R q = 2 * π * R ^ 4 := by
  simp only [ov_eq hR, ck]
  --> ⊢ Integrable (fun q => 1 / (2 * π * ‖q‖ ^ 2) * if ‖q‖ < 2 * R then π * (4 * R ^ 3 / 3 - R ^ 2 * ‖q‖ + ‖q‖ ^ 3 / 12) else 0) volume ∧ (∫ (q : Space), 1 / (2 * π * ‖q‖ ^ 2) * if ‖q‖ < 2 * R then π * (4 * R ^ 3 / 3 - R ^ 2 * ‖q‖ + ‖q‖ ^ 3 / 12) else 0) = 2 * π * R ^ 4
  refine (radial (R := 2 * R) (by positivity) (fun r => 1 / (2 * π * r ^ 2) *
    if r < 2 * R then π * (4 * R ^ 3 / 3 - R ^ 2 * r + r ^ 3 / 12) else 0)
    (2 * R ^ 3 / 3) (-R ^ 2 / 2) 0 (1 / 24) 0 fun r hr => ?_).imp_right fun h => h.trans (by ring)
  --> r : ℝ;  hr : 0 < r
  --> ⊢ r ^ 2 * (1 / (2 * π * r ^ 2) * if r < 2 * R then π * (4 * R ^ 3 / 3 - R ^ 2 * r + r ^ 3 / 12) else 0) = if r < 2 * R then 2 * R ^ 3 / 3 + -R ^ 2 / 2 * r + 0 * r ^ 2 + 1 / 24 * r ^ 3 + 0 * r ^ 4 else 0
  split_ifs <;> field_simp <;> ring

lemma ck_ball {R : ℝ} (hR : 0 ≤ R) : Integrable (fun q => ck q * bl R q) ∧ ∫ q, ck q * bl R q = 2 * R := by
  refine (radial hR (fun r => 1 / (2 * π * r ^ 2) * if r < R then 1 else 0)
    (1 / (2 * π)) 0 0 0 0 fun r hr => ?_).imp_right fun h => h.trans (by field_simp; /-> h : (∫ (x : Space), 1 / (2 * π * ‖x‖ ^ 2) * if ‖x‖ < R then 1 else 0) = 4 * π * (1 / (2 * π) * R + 0 * R ^ 2 / 2 + 0 * R ^ 3 / 3 + 0 * R ^ 4 / 4 + 0 * R ^ 5 / 5)  ⊢ R * ((4 * ((1 + π * R * 0) * 3 + π * 2 * R ^ 2 * 0) + π * 2 * R ^ 3 * 0 * 3) * 5 + 4 * π * 2 * R ^ 4 * 0 * 3) = 2 ^ 2 * R * 3 * 5 -/ ring)
  --> r : ℝ;  hr : 0 < r
  --> ⊢ r ^ 2 * (1 / (2 * π * r ^ 2) * if r < R then 1 else 0) = if r < R then 1 / (2 * π) + 0 * r + 0 * r ^ 2 + 0 * r ^ 3 + 0 * r ^ 4 else 0
  split_ifs <;> field_simp <;> ring

lemma quad_ball {R : ℝ} (hR : 0 ≤ R) (a b c : ℝ) : Integrable (fun q => (a + b * ‖q‖ + c * ‖q‖ ^ 2) * bl R q) ∧
    ∫ q, (a + b * ‖q‖ + c * ‖q‖ ^ 2) * bl R q = 4 * π * (a * R ^ 3 / 3 + b * R ^ 4 / 4 + c * R ^ 5 / 5) := by
  refine (radial hR (fun r => (a + b * r + c * r ^ 2) * if r < R then 1 else 0)
    0 0 a b c fun r hr => ?_).imp_right fun h => h.trans (by ring)
  --> r : ℝ;  hr : 0 < r
  --> ⊢ r ^ 2 * ((a + b * r + c * r ^ 2) * if r < R then 1 else 0) = if r < R then 0 + 0 * r + a * r ^ 2 + b * r ^ 3 + c * r ^ 4 else 0
  split_ifs <;> ring

end EG
end

/-! The Coulomb energy as an integral over Gaussians of the structure factor. -/
noncomputable section
open MeasureTheory Real Filter Topology Function ComplexConjugate
namespace EG
variable {N : ℕ} {t : ℝ}

def gs (t : ℝ) (r : Space) : ℝ := exp (-(π * t ^ 2) * ‖r‖ ^ 2)
def gh (t : ℝ) (q : Space) : ℝ := gs t⁻¹ q / t ^ 3
lemma gs_nonneg (t : ℝ) (r : Space) : 0 ≤ gs t r := (exp_pos _).le
lemma gs_le (t : ℝ) (r : Space) : gs t r ≤ 1 := by
  rw [gs, exp_le_one_iff, neg_mul, neg_nonpos]; positivity
lemma gs_norm (t : ℝ) (r : Space) : ‖gs t r‖ ≤ 1 := by rw [norm_of_nonneg (gs_nonneg _ _)]; /-> ⊢ gs t r ≤ 1 -/ exact gs_le _ _
@[fun_prop] lemma cont_gs {α : Type*} [TopologicalSpace α] {f : α → ℝ} {g : α → Space} (hf : Continuous f)
    (hg : Continuous g) : Continuous fun a => gs (f a) (g a) := by unfold gs; /-> ⊢ Continuous[inst✝, _] fun a => rexp (-(π * f a ^ 2) * ‖g a‖ ^ 2) -/ fun_prop
lemma rpow32 (ht : 0 < t) : (t ^ 2) ^ (3 / 2 : ℝ) = t ^ 3 := by
  rw [← Real.rpow_natCast, ← Real.rpow_mul ht.le]; /-> ⊢ t ^ (↑2 * (3 / 2)) = t ^ 3 -/ norm_num
lemma gs_integral (ht : 0 < t) : ∫ r, gs t r = 1 / t ^ 3 := by
  unfold gs
  --> ⊢ ∫ (r : Space), rexp (-(π * t ^ 2) * ‖r‖ ^ 2) = 1 / t ^ 3
  rw [GaussianFourier.integral_rexp_neg_mul_sq_norm (by positivity),
    show π / (π * t ^ 2) = t⁻¹ ^ 2 by field_simp]
  --> ⊢ (t⁻¹ ^ 2) ^ (↑(Module.finrank ℝ Space) / 2) = 1 / t ^ 3
  simpa using rpow32 (inv_pos.2 ht)
lemma gs_int (ht : 0 < t) : Integrable (gs t) :=
  .of_integral_ne_zero (by rw [gs_integral ht]; /-> ⊢ 1 / t ^ 3 ≠ 0 -/ positivity)
lemma gh_int (ht : 0 < t) : Integrable (gh t) := (gs_int (inv_pos.2 ht)).div_const _
lemma gh_integral (ht : 0 < t) : ∫ q, gh t q = 1 := by
  unfold gh; rw [integral_div, gs_integral (inv_pos.2 ht)]; /-> ⊢ 1 / t⁻¹ ^ 3 / t ^ 3 = 1 -/ field_simp
lemma gh_nonneg (ht : 0 < t) (q : Space) : 0 ≤ gh t q := div_nonneg (gs_nonneg _ _) (by positivity)
lemma Bd.gh {f : Space → ℝ} (ht : 0 < t) : Bd f → Integrable fun q => gh t q * f q :=
  fun ⟨a, _, b⟩ => (gh_int ht).mul_bdd a.aestronglyMeasurable (.of_forall b)
lemma gh_fourier (ht : 0 < t) (z : Space) : ∫ q, gh t q * pw q z = gs t z := by
  have := GaussianFourier.integral_cexp_neg_mul_sq_norm_add (b := (π * t⁻¹ ^ 2 : ℝ))
    (by rw [Complex.ofReal_re]; positivity) (-2 * π * Complex.I) z
  --> this : ∫ (v : Space), Complex.exp (-↑(π * t⁻¹ ^ 2) * ↑‖v‖ ^ 2 + -2 * ↑π * Complex.I * ↑(inner ℝ z v)) = (↑π / ↑(π * t⁻¹ ^ 2)) ^ (↑(Module.finrank ℝ Space) / 2) * Complex.exp ((-2 * ↑π * Complex.I) ^ 2 * ↑‖z‖ ^ 2 / (4 * ↑(π * t⁻¹ ^ 2)))
  rw [← Complex.ofReal_div, show π / (π * t⁻¹ ^ 2) = t ^ 2 by field_simp,
    show (Module.finrank ℝ Space : ℂ) / 2 = (3 / 2 : ℝ) by simp, ← Complex.ofReal_cpow (by positivity),
    rpow32 ht] at this
  --> this : … = ↑(t ^ 3) * …
  have t0 : (t : ℂ) ≠ 0 := by simpa using ht.ne'
  have p0 : (π : ℂ) ≠ 0 := by simp
  refine mul_left_cancel₀ (pow_ne_zero 3 t0) ?_
  --> ⊢ ↑t ^ 3 * ∫ (q : Space), ↑(gh t q) * pw q z = ↑t ^ 3 * ↑(gs t z)
  rw [← integral_const_mul]
  --> ⊢ ∫ (a : Space), ↑t ^ 3 * (↑(gh t a) * pw a z) = ↑t ^ 3 * ↑(gs t z)
  refine Eq.trans ?_ (this.trans ?_)
  --> ⊢ … = ∫ (v : Space), Complex.exp (-↑(π * t⁻¹ ^ 2) * ↑‖v‖ ^ 2 + -2 * ↑π * Complex.I * ↑(inner ℝ z v))
  · congr 1; funext q; simp only [gh, gs, pw, ex, Complex.exp_add]; push_cast; /-> q : Space  ⊢ ↑t ^ 3 * (Complex.exp (-(↑π * (↑t)⁻¹ ^ 2) * ↑‖q‖ ^ 2) / ↑t ^ 3 * Complex.exp (-2 * ↑π * ↑(inner ℝ z q) * Complex.I)) = Complex.exp (-(↑π * (↑t)⁻¹ ^ 2) * ↑‖q‖ ^ 2) * Complex.exp (-2 * ↑π * Complex.I * ↑(inner ℝ z q)) -/ field_simp
  --> ⊢ ↑(t ^ 3) * Complex.exp ((-2 * ↑π * Complex.I) ^ 2 * ↑‖z‖ ^ 2 / (4 * ↑(π * t⁻¹ ^ 2))) = ↑t ^ 3 * ↑(gs t z)
  · simp only [gs]; push_cast; congr 2; field_simp; simp only [Complex.I_sq]; /-> ⊢ 2 ^ 2 * -1 * ↑‖z‖ ^ 2 = -(↑‖z‖ ^ 2 * 4) -/ ring
lemma gs_dt (r : Space) : 1 / ‖r‖ = 2 * ∫ t in Set.Ioi 0, gs t r := by
  have this (t) : gs t r = exp (-(π * ‖r‖ ^ 2) * t ^ 2) := by rw [gs]; /-> ⊢ rexp (-(π * t ^ 2) * ‖r‖ ^ 2) = rexp (-(π * ‖r‖ ^ 2) * t ^ 2) -/ ring_nf
  simp only [this, integral_gaussian_Ioi, div_mul_cancel_left₀ pi_ne_zero]
  --> ⊢ 1 / ‖r‖ = 2 * (√(‖r‖ ^ 2)⁻¹ / 2)
  simp; /-> ⊢ ‖r‖⁻¹ = 2 * (‖r‖⁻¹ / 2) -/ ring
lemma gh_dt {q : Space} (hq : q ≠ 0) : ∫ t in Set.Ioi 0, gh t q = ck q := by
  have a : ∫ t in Set.Ioi 0, t * gs t q = ck q := by
    apply Complex.ofReal_injective
    --> ⊢ ↑(∫ (t : ℝ) in Set.Ioi 0, t * gs t q) = ↑(ck q)
    rw [← integral_complex_ofReal]
    --> ⊢ ∫ (x : ℝ) in Set.Ioi 0, ↑(x * gs x q) = ↑(ck q)
    convert integral_mul_cexp_neg_mul_sq (b := (π * ‖q‖ ^ 2 : ℝ)) (by rw [Complex.ofReal_re]; positivity) using 1
    --> ⊢ ∫ (x : ℝ) in Set.Ioi 0, ↑(x * gs x q) = ∫ (r : ℝ) in Set.Ioi 0, ↑r * Complex.exp (-↑(π * ‖q‖ ^ 2) * ↑r ^ 2)
    · congr 1; funext t; rw [gs]; push_cast; /-> t : ℝ  ⊢ ↑t * Complex.exp (-(↑π * ↑t ^ 2) * ↑‖q‖ ^ 2) = ↑t * Complex.exp (-(↑π * ↑‖q‖ ^ 2) * ↑t ^ 2) -/ ring_nf
    --> ⊢ ↑(ck q) = (2 * ↑(π * ‖q‖ ^ 2))⁻¹
    · rw [ck]; push_cast; /-> ⊢ 1 / (2 * ↑π * ↑‖q‖ ^ 2) = (2 * (↑π * ↑‖q‖ ^ 2))⁻¹ -/ ring
  rw [← a, ← integral_comp_rpow_Ioi (fun t => t * gs t q) (p := -1) (by simp)]
  --> ⊢ ∫ (t : ℝ) in Set.Ioi 0, gh t q = ∫ (x : ℝ) in Set.Ioi 0, (|(-1)| * x ^ (-1 - 1)) • (x ^ (-1) * gs (x ^ (-1)) q)
  refine setIntegral_congr_fun measurableSet_Ioi fun t ht => ?_
  --> t : ℝ;  ht : t ∈ Set.Ioi 0  ⊢ gh t q = (|(-1)| * t ^ (-1 - 1)) • (t ^ (-1) * gs (t ^ (-1)) q)
  simp [gh, Real.rpow_sub_one (ne_of_gt ht), Real.rpow_neg_one]; /-> ⊢ gs t⁻¹ q / t ^ 3 = t⁻¹ / t * (t⁻¹ * gs t⁻¹ q) -/ ring

lemma gh_fubini {f : Space → ℝ} (hf : Measurable f) (h : Integrable fun q => ck q * f q) :
    IntegrableOn (fun t => ∫ q, gh t q * f q) (Set.Ioi 0) ∧
      ∫ t in Set.Ioi 0, ∫ q, gh t q * f q = ∫ q, ck q * f q := by
  have a : ∀ᵐ q : Space, q ≠ 0 := Measure.ae_ne _ _
  have I : Integrable (uncurry fun t q => gh t q * f q) ((volume.restrict (Set.Ioi 0)).prod volume) := by
    refine (integrable_prod_iff' (Measurable.aestronglyMeasurable (by unfold gh gs; fun_prop))).2
      ⟨a.mono fun q hq => ?_, h.norm.congr (a.mono fun q hq => ?_)⟩
    --> q : Space;  hq : q ≠ 0
    --> ⊢ Integrable (fun x => uncurry (fun t q => gh t q * f q) (x, q)) (volume.restrict (Set.Ioi 0))
    · exact .mul_const (f := fun t => gh t q) (.of_integral_ne_zero (by rw [gh_dt hq, ck]; positivity)) (f q)
    --> q : Space;  hq : q ≠ 0
    --> ⊢ (fun a => ‖ck a * f a‖) q = (fun y => ∫ (x : ℝ) in Set.Ioi 0, ‖uncurry (fun t q => gh t q * f q) (x, y)‖) q
    · simp only [uncurry, norm_mul, integral_mul_const, norm_of_nonneg (ck_nonneg q)]
      --> ⊢ ck q * ‖f q‖ = (∫ (a : ℝ) in Set.Ioi 0, ‖gh a q‖) * ‖f q‖
      rw [← gh_dt hq, setIntegral_congr_fun measurableSet_Ioi fun t ht => norm_of_nonneg (gh_nonneg ht q)]
  refine ⟨I.integral_prod_left, (integral_integral_swap I).trans (integral_congr_ae (a.mono fun q hq => ?_))⟩
  --> q : Space;  hq : q ≠ 0  ⊢ (fun y => ∫ (x : ℝ) in Set.Ioi 0, gh x y * f y) q = (fun q => ck q * f q) q
  simp only [integral_mul_const, gh_dt hq]

lemma bdd_int {α E : Type*} [MeasurableSpace α] [NormedAddCommGroup E] {m : Measure α} [IsFiniteMeasure m]
    {f : α → E} (h : AEStronglyMeasurable f m) (C : ℝ) (b : ∀ x, ‖f x‖ ≤ C) : Integrable f m :=
  .of_bound h C (.of_forall b)

def hat (m : Measure Space) (q : Space) : ℂ := ∫ y, pw q y ∂m
def bg (m : Measure Space) (v : Space → ℝ) (z : Space) : ℝ := ∫ y, v (z - y) ∂m
def pot (m : Measure Space) (v : Space → ℝ) (x : Cfg N) : ℝ :=
  (∑ i, ∑ j ∈ Finset.Iio i, v (x i - x j)) - (∑ i, bg m v (x i)) + (∫ z, bg m v z ∂m) / 2
def cb (r : Space) : ℝ := 1 / ‖r‖
def Cap (m : Measure Space) (d : ℝ) : Prop := ∀ t, 0 < t → ∀ z, bg m (gs t) z ≤ d / t ^ 3

variable (m : Measure Space) [IsFiniteMeasure m]
@[fun_prop] lemma hat_cont : Continuous (hat m) :=
  continuous_of_dominated (bound := fun _ => 1) (fun _ => Continuous.aestronglyMeasurable (by fun_prop))
    (by simp) (integrable_const _) (.of_forall fun _ => by fun_prop)
lemma hat_le (q : Space) : ‖hat m q‖ ≤ 1 * m.real Set.univ := norm_integral_le_of_norm_le_const (by simp)
@[fun_prop] lemma bg_cont {α : Type*} [TopologicalSpace α] [FirstCountableTopology α] {f : α → ℝ} {g : α → Space}
    (hf : Continuous f) (hg : Continuous g) : Continuous fun a => bg m (gs (f a)) (g a) :=
  continuous_of_dominated (bound := fun _ => 1) (fun _ => Continuous.aestronglyMeasurable (by fun_prop))
    (fun _ => .of_forall fun _ => gs_norm _ _) (integrable_const _) (.of_forall fun _ => by fun_prop)
lemma bg_le (t : ℝ) (z : Space) : ‖bg m (gs t) z‖ ≤ 1 * m.real Set.univ :=
  norm_integral_le_of_norm_le_const (.of_forall fun _ => gs_norm _ _)
lemma bg_nonneg (t : ℝ) (z : Space) : 0 ≤ bg m (gs t) z := integral_nonneg fun _ => gs_nonneg _ _

lemma hat_hat (m' : Measure Space) [IsFiniteMeasure m'] (ht : 0 < t) :
    Integrable (fun q => gh t q * (hat m q * conj (hat m' q)).re) ∧
      ∫ q, gh t q * (hat m q * conj (hat m' q)).re = ∫ z, bg m' (gs t) z ∂m := by
  have I : Integrable (uncurry fun q (z : Space × Space) => gh t q * pw q (z.1 - z.2)) (volume.prod (m.prod m')) :=
    (Integrable.comp_fst (f := fun q => (gh t q : ℂ)) (gh_int ht).ofReal _).mul_bdd (c := 1) (Continuous.aestronglyMeasurable (by fun_prop)) (by simp)
  have e (q) : gh t q * (hat m q * conj (hat m' q)).re = RCLike.re (∫ z, gh t q * pw q (z.1 - z.2) ∂m.prod m') := by
    rw [integral_const_mul, hat, hat, ← integral_conj, ← integral_prod_mul]
    --> ⊢ gh t q * (∫ (z : Space × Space), pw q z.1 * (starRingEnd ℂ) (pw q z.2) ∂m.prod m').re = RCLike.re (↑(gh t q) * ∫ (a : Space × Space), pw q (a.1 - a.2) ∂m.prod m')
    simp [pw_comm q, conj_pw, sub_eq_add_neg, pw_add]
  simp only [e]
  --> ⊢ Integrable (fun q => RCLike.re (∫ (z : Space × Space), ↑(gh t q) * pw q (z.1 - z.2) ∂m.prod m')) volume ∧ ∫ (q : Space), RCLike.re (∫ (z : Space × Space), ↑(gh t q) * pw q (z.1 - z.2) ∂m.prod m') = ∫ (z : Space), bg m' (gs t) z ∂m
  refine ⟨I.integral_prod_left.re, (integral_re I.integral_prod_left).trans ?_⟩
  --> ⊢ RCLike.re (∫ (x : Space), ∫ (y : Space × Space), uncurry (fun q z => ↑(gh t q) * pw q (z.1 - z.2)) (x, y) ∂m.prod m') = ∫ (z : Space), bg m' (gs t) z ∂m
  simp only [uncurry, integral_integral_swap I, gh_fourier ht, integral_complex_ofReal]
  --> ⊢ RCLike.re ↑(∫ (x : Space × Space), gs t (x.1 - x.2) ∂m.prod m') = ∫ (z : Space), bg m' (gs t) z ∂m
  exact integral_prod _ (bdd_int (Continuous.aestronglyMeasurable (by fun_prop)) 1 fun _ => gs_norm _ _)

lemma pot_fourier (ht : 0 < t) (x : Cfg N) :
    2 * pot m (gs t) x + N = ∫ q, gh t q * ‖∑ i, pw q (x i) - hat m q‖ ^ 2 := by
  let d : Measure Space := ∑ i, Measure.dirac (x i)
  have D {E : Type} [NormedAddCommGroup E] [NormedSpace ℝ E] [CompleteSpace E] (f : Space → E) :
      ∫ y, f y ∂d = ∑ i, f (x i) := by
    rw [integral_finsetSum_measure fun i _ => integrable_dirac (by simp)]; /-> ⊢ ∑ i, ∫ (a : Space), f a ∂Measure.dirac (x i) = ∑ i, f (x i) -/ simp
  obtain ⟨a1, a2⟩ := hat_hat d d ht
  --> a1 : Integrable (fun q => gh t q * (hat d q * (starRingEnd ℂ) (hat d q)).re) volume
  --> a2 : ∫ (q : Space), gh t q * (hat d q * (starRingEnd ℂ) (hat d q)).re = ∫ (z : Space), bg d (gs t) z ∂d
  obtain ⟨b1, b2⟩ := hat_hat d m ht
  --> b1 : Integrable (fun q => gh t q * (hat d q * (starRingEnd ℂ) (hat m q)).re) volume
  --> b2 : ∫ (q : Space), gh t q * (hat d q * (starRingEnd ℂ) (hat m q)).re = ∫ (z : Space), bg m (gs t) z ∂d
  obtain ⟨c1, c2⟩ := hat_hat m m ht
  --> c1 : Integrable (fun q => gh t q * (hat m q * (starRingEnd ℂ) (hat m q)).re) volume
  --> c2 : ∫ (q : Space), gh t q * (hat m q * (starRingEnd ℂ) (hat m q)).re = ∫ (z : Space), bg m (gs t) z ∂m
  have := integral_sub' (a1.add c1) (b1.const_mul 2)
  rw [integral_add' a1 c1, integral_const_mul, a2, b2, c2, D, D] at this
  --> this : ∫ (a : Space), (((fun q => gh t q * (hat d q * (starRingEnd ℂ) (hat d q)).re) + fun q => gh t q * (hat m q * (starRingEnd ℂ) (hat m q)).re) - fun x => 2 * (gh t x * (hat d x * (starRingEnd ℂ) (hat m x)).re)) a = ∑ i, bg d (gs t) (x i) + ∫ (z : Space), bg m (gs t) z ∂m - 2 * ∑ i, bg m (gs t) (x i)
  convert this.symm using 1
  --> ⊢ 2 * pot m (gs t) x + ↑N = ∑ i, bg d (gs t) (x i) + ∫ (z : Space), bg m (gs t) z ∂m - 2 * ∑ i, bg m (gs t) (x i)
  · have e (i j : Fin N) : gs t (x i - x j) = (if j ∈ Finset.Iio i then gs t (x i - x j) else 0) +
        (if i = j then 1 else 0) + (if i ∈ Finset.Iio j then gs t (x j - x i) else 0) := by
      rcases lt_trichotomy i j with h | h | h
      --> h : i < j
      · simp [h, h.ne, h.not_gt, gs, norm_sub_rev]
      --> h : i = j
      · simp [h, gs]
      --> h : j < i
      · simp [h, h.ne', h.not_gt]
    have : ∑ i, bg d (gs t) (x i) = 2 * ∑ i, ∑ j ∈ Finset.Iio i, gs t (x i - x j) + N := by
      simp only [bg, D]
      --> ⊢ ∑ i, ∑ i_1, gs t (x i - x i_1) = 2 * ∑ i, ∑ j < i, gs t (x i - x j) + ↑N
      rw [Finset.sum_congr rfl fun i _ => Finset.sum_congr rfl fun j _ => e i j]
      --> ⊢ ∑ i, ∑ j, (((if j ∈ Finset.Iio i then gs t (x i - x j) else 0) + if i = j then 1 else 0) + if i ∈ Finset.Iio j then gs t (x j - x i) else 0) = …
      simp only [Finset.sum_add_distrib]
      --> ⊢ (((∑ x_1, ∑ x_2, if x_2 ∈ Finset.Iio x_1 then gs t (x x_1 - x x_2) else 0) + ∑ x, ∑ x_1, if x = x_1 then 1 else 0) + ∑ x_1, ∑ x_2, if x_1 ∈ Finset.Iio x_2 then gs t (x x_2 - x x_1) else 0) = …
      rw [Finset.sum_comm (f := fun i j => if i ∈ Finset.Iio j then gs t (x j - x i) else 0)]
      --> ⊢ (… + ∑ y, ∑ x_1, if x_1 ∈ Finset.Iio y then gs t (x y - x x_1) else 0) = …
      simp [-Finset.mem_Iio]; /-> ⊢ ∑ x_1, ∑ x_2 < x_1, gs t (x x_1 - x x_2) + ↑N + ∑ x_1, ∑ x_2 < x_1, gs t (x x_1 - x x_2) = 2 * ∑ x_1, ∑ x_2 < x_1, gs t (x x_1 - x x_2) + ↑N -/ ring
    rw [this, pot]; /-> ⊢ 2 * (∑ i, ∑ j < i, gs t (x i - x j) - ∑ i, bg m (gs t) (x i) + (∫ (z : Space), bg m (gs t) z ∂m) / 2) + ↑N = 2 * ∑ i, ∑ j < i, gs t (x i - x j) + ↑N + ∫ (z : Space), bg m (gs t) z ∂m - 2 * ∑ i, bg m (gs t) (x i) -/ ring
  --> ⊢ … = ∫ (a : Space), (((fun q => gh t q * (hat d q * (starRingEnd ℂ) (hat d q)).re) + fun q => gh t q * (hat m q * (starRingEnd ℂ) (hat m q)).re) - fun x => 2 * (gh t x * (hat d x * (starRingEnd ℂ) (hat m x)).re)) a
  · congr 1; funext q
    --> q : Space
    --> ⊢ gh t q * ‖∑ i, pw q (x i) - hat m q‖ ^ 2 = (((fun q => gh t q * (hat d q * (starRingEnd ℂ) (hat d q)).re) + fun q => gh t q * (hat m q * (starRingEnd ℂ) (hat m q)).re) - fun x => 2 * (gh t x * (hat d x * (starRingEnd ℂ) (hat m x)).re)) q
    rw [← D (pw q), ← hat, Complex.sq_norm]; simp [Complex.normSq_apply]; /-> ⊢ gh t q * (((hat d q).re - (hat m q).re) * ((hat d q).re - (hat m q).re) + ((hat d q).im - (hat m q).im) * ((hat d q).im - (hat m q).im)) = gh t q * ((hat d q).re * (hat d q).re + (hat d q).im * (hat d q).im) + gh t q * ((hat m q).re * (hat m q).re + (hat m q).im * (hat m q).im) - 2 * (gh t q * ((hat d q).re * (hat m q).re + (hat d q).im * (hat m q).im)) -/ ring

section
variable {α : Type*} [MeasurableSpace α] {μ : Measure α} [IsFiniteMeasure μ]
/-- `f` is the integral of `F` over all inverse lengths. -/
def Rep (μ : Measure α) (f : α → ℝ) (F : ℝ → α → ℝ) : Prop :=
  Integrable (uncurry F) ((volume.restrict (Set.Ioi 0)).prod μ) ∧ ∀ᵐ x ∂μ, f x = 2 * ∫ t in Set.Ioi 0, F t x
variable {f g : α → ℝ} {F G : ℝ → α → ℝ}
lemma Rep.add (a : Rep μ f F) (b : Rep μ g G) : Rep μ (fun x => f x + g x) fun t x => F t x + G t x := by
  refine ⟨a.1.add b.1, ?_⟩
  --> ⊢ ∀ᵐ (x : α) ∂μ, (fun x => f x + g x) x = 2 * ∫ (t : ℝ) in Set.Ioi 0, (fun t x => F t x + G t x) t x
  filter_upwards [a.2, b.2, a.1.prod_left_ae, b.1.prod_left_ae] with x h1 h2 h3 h4
  --> x : α;  h1 : f x = 2 * ∫ (t : ℝ) in Set.Ioi 0, F t x;  h2 : g x = 2 * ∫ (t : ℝ) in Set.Ioi 0, G t x
  --> h3 : Integrable (fun x_1 => uncurry F (x_1, x)) (volume.restrict (Set.Ioi 0))
  --> h4 : Integrable (fun x_1 => uncurry G (x_1, x)) (volume.restrict (Set.Ioi 0))
  --> ⊢ f x + g x = 2 * ∫ (t : ℝ) in Set.Ioi 0, F t x + G t x
  rw [h1, h2, ← mul_add]; /-> ⊢ 2 * ((∫ (t : ℝ) in Set.Ioi 0, F t x) + ∫ (t : ℝ) in Set.Ioi 0, G t x) = … -/ exact congrArg _ (integral_add h3 h4).symm
lemma Rep.div (a : Rep μ f F) (c : ℝ) : Rep μ (fun x => f x / c) fun t x => F t x / c :=
  ⟨a.1.div_const c, a.2.mono fun x h => by simp only [integral_div, h]; /-> ⊢ (2 * ∫ (t : ℝ) in Set.Ioi 0, F t x) / c = 2 * ((∫ (t : ℝ) in Set.Ioi 0, F t x) / c) -/ ring⟩
lemma Rep.sub (a : Rep μ f F) (b : Rep μ g G) : Rep μ (fun x => f x - g x) fun t x => F t x - G t x := by
  simpa [div_neg, sub_eq_add_neg] using a.add (b.div (-1))
lemma Rep.sum {ι : Type*} (s : Finset ι) {f : ι → α → ℝ} {F : ι → ℝ → α → ℝ} (h : ∀ i ∈ s, Rep μ (f i) (F i)) :
    Rep μ (fun x => ∑ i ∈ s, f i x) fun t x => ∑ i ∈ s, F i t x := by
  induction s using Finset.cons_induction with
  --> h : ∀ i ∈ ∅, Rep μ (f i) (F i)  ⊢ Rep μ (fun x => ∑ i ∈ ∅, f i x) fun t x => ∑ i ∈ ∅, F i t x
  | empty => exact ⟨integrable_zero _ _ _, by simp⟩
  --> a : ι;  ha : a ∉ s
  --> ih : (∀ i ∈ s, Rep μ (f i) (F i)) → Rep μ (fun x => ∑ i ∈ s, f i x) fun t x => ∑ i ∈ s, F i t x
  --> h : ∀ i ∈ Finset.cons a s ha, Rep μ (f i) (F i)
  --> ⊢ Rep μ (fun x => ∑ i ∈ Finset.cons a s ha, f i x) fun t x => ∑ i ∈ Finset.cons a s ha, F i t x
  | cons a s ha ih => simpa only [Finset.sum_cons] using (h a (by simp)).add (ih fun i hi => h i (by simp [hi]))
lemma Rep.eq (a : Rep μ f F) : ∫ x, f x ∂μ = 2 * ∫ t in Set.Ioi 0, ∫ x, F t x ∂μ := by
  rw [integral_congr_ae a.2, integral_const_mul, integral_integral_swap a.1]

lemma tail_int {b : ℝ} (hb : 0 < b) (C D : ℝ) :
    IntegrableOn (fun t : ℝ => if t ≤ b then C else D / t ^ 3) (Set.Ioi 0) ∧
      ∫ t in Set.Ioi 0, (if t ≤ b then C else D / t ^ 3) = b * C + D / (2 * b ^ 2) := by
  have e1 : Set.EqOn (fun t : ℝ => if t ≤ b then C else D / t ^ 3) (fun _ => C) (Set.Ioc 0 b) :=
    fun t ht => if_pos ht.2
  --> e1 : Set.EqOn (fun t => if t ≤ b then C else D / t ^ 3) (fun x => C) (Set.Ioc 0 b)
  have e2 : Set.EqOn (fun t : ℝ => if t ≤ b then C else D / t ^ 3) (fun t => D * t ^ (-3 : ℝ)) (Set.Ioi b) :=
    fun t (ht : b < t) => by simp [ht.not_ge, div_eq_mul_inv, zpow_ofNat]
  have i1 := (integrableOn_congr_fun (μ := volume) e1 measurableSet_Ioc).2 (integrableOn_const (by simp))
  --> i1 : IntegrableOn (fun t => if t ≤ b then C else D / t ^ 3) (Set.Ioc 0 b) volume
  have i2 := (integrableOn_congr_fun e2 measurableSet_Ioi).2
    ((integrableOn_Ioi_rpow_of_lt (by norm_num) hb).const_mul _)
  --> i2 : IntegrableOn (fun t => if t ≤ b then C else D / t ^ 3) (Set.Ioi b) volume
  rw [← Set.Ioc_union_Ioi_eq_Ioi hb.le]
  --> ⊢ IntegrableOn … (Set.Ioc 0 b ∪ Set.Ioi b) volume ∧ (∫ (t : ℝ) in Set.Ioc 0 b ∪ Set.Ioi b, if t ≤ b then C else D / t ^ 3) = b * C + D / (2 * b ^ 2)
  refine ⟨i1.union i2, ?_⟩
  --> ⊢ (∫ (t : ℝ) in Set.Ioc 0 b ∪ Set.Ioi b, if t ≤ b then C else D / t ^ 3) = b * C + D / (2 * b ^ 2)
  rw [setIntegral_union Set.Ioc_disjoint_Ioi_same measurableSet_Ioi i1 i2,
    setIntegral_congr_fun measurableSet_Ioc e1, setIntegral_congr_fun measurableSet_Ioi e2, integral_const_mul,
    integral_Ioi_rpow_of_lt (by norm_num) hb]
  --> ⊢ ∫ (x : ℝ) in Set.Ioc 0 b, C ∂volume + D * (-b ^ (-3 + 1) / (-3 + 1)) = b * C + D / (2 * b ^ 2)
  norm_num [hb.le]; /-> ⊢ D * ((b ^ 2)⁻¹ / 2) = D / (2 * b ^ 2) -/ field_simp

lemma Rep.mk' (hF : Measurable (uncurry F)) (h0 : ∀ t x, 0 ≤ F t x) {C : ℝ} (D : ℝ) (h1 : ∀ t x, ‖F t x‖ ≤ C)
    (h2 : ∀ t, 0 < t → ∫ x, F t x ∂μ ≤ D / t ^ 3) (h : ∀ x, f x = 2 * ∫ t in Set.Ioi 0, F t x) : Rep μ f F := by
  refine ⟨(integrable_prod_iff hF.aestronglyMeasurable).2 ⟨.of_forall fun t =>
    bdd_int hF.of_uncurry_left.aestronglyMeasurable C (h1 t), ?_⟩, .of_forall h⟩
  --> ⊢ Integrable (fun x => ∫ (y : α), ‖uncurry F (x, y)‖ ∂μ) (volume.restrict (Set.Ioi 0))
  refine (tail_int one_pos (C * μ.real Set.univ) D).1.mono' hF.norm.aestronglyMeasurable.integral_prod_right' ?_
  --> ⊢ ∀ᵐ (a : ℝ) ∂volume.restrict (Set.Ioi 0), ‖∫ (y : α), ‖uncurry F (a, y)‖ ∂μ‖ ≤ if a ≤ 1 then C * μ.real Set.univ else D / a ^ 3
  filter_upwards [ae_restrict_mem measurableSet_Ioi] with t ht
  --> t : ℝ;  ht : t ∈ Set.Ioi 0
  --> ⊢ ‖∫ (y : α), ‖uncurry F (t, y)‖ ∂μ‖ ≤ if t ≤ 1 then C * μ.real Set.univ else D / t ^ 3
  simp only [uncurry, norm_of_nonneg (h0 _ _)]
  --> ⊢ ‖∫ (y : α), F t y ∂μ‖ ≤ if t ≤ 1 then C * μ.real Set.univ else D / t ^ 3
  split_ifs
  --> h✝ : t ≤ 1  ⊢ ‖∫ (y : α), F t y ∂μ‖ ≤ C * μ.real Set.univ
  · exact norm_integral_le_of_norm_le_const (.of_forall (h1 t))
  --> h✝ : ¬t ≤ 1  ⊢ ‖∫ (y : α), F t y ∂μ‖ ≤ D / t ^ 3
  · rw [norm_of_nonneg (integral_nonneg (h0 t))]; /-> ⊢ ∫ (x : α), F t x ∂μ ≤ D / t ^ 3 -/ exact h2 t ht

lemma int_le {d s : ℝ} (h0 : ∀ x, 0 ≤ f x) (h : ∀ x, f x ≤ d / s) : ∫ x, f x ∂μ ≤ μ.real Set.univ * d / s := by
  simpa [mul_div_assoc] using integral_mono_of_nonneg (μ := μ) (.of_forall h0) (integrable_const _) (.of_forall h)
end

structure Dens (P : Cfg N → ℝ) : Prop where
  cont : Continuous P
  supp : HasCompactSupport P
  pos : ∀ x, 0 ≤ P x
variable {P : Cfg N → ℝ} {d : ℝ}
def law (P : Cfg N → ℝ) : Measure (Cfg N) := volume.withDensity fun x => ENNReal.ofReal (P x)
lemma Dens.fin (h : Dens P) : IsFiniteMeasure (law P) :=
  isFiniteMeasure_withDensity_ofReal (h.cont.integrable_of_hasCompactSupport h.supp).2
lemma Dens.eq (h : Dens P) (f : Cfg N → ℝ) : ∫ x, f x * P x = ∫ x, f x ∂law P := by
  rw [law, integral_withDensity_eq_integral_toReal_smul h.cont.measurable.ennreal_ofReal (by simp)]
  --> ⊢ ∫ (x : Cfg N), f x * P x = ∫ (x : Cfg N), (ENNReal.ofReal (P x)).toReal • f x ∂volume
  simp [h.pos, mul_comm]

lemma Dens.pair (h : Dens P) {i j : Fin N} (hij : j ≠ i) :
    ∃ D, ∀ t, 0 < t → ∫ x, gs t (x i - x j) * P x ≤ D / t ^ 3 := by
  let o (x : Cfg N) : Cfg N := update x i (x j - x i)
  have oo (x) : o (o x) = x := by simp [o, hij]
  have oc : Continuous o := by fun_prop
  have mp : MeasurePreserving o := invol_mp _ ⟨fun x y => by
    --> x y : Cfg N  ⊢ o (x + y) = o x + o y
    simp only [o, ← update_add, Pi.add_apply]; congr 1; abel, fun c x => by
    --> c : ℝ;  x : Cfg N  ⊢ o (c • x) = c • o x
    simp only [o, ← update_smul, Pi.smul_apply, smul_sub]⟩ oo
  obtain ⟨R, hR⟩ := (h.supp.image oc).isBounded.subset_ball 0
  --> R : ℝ;  hR : o '' tsupport P ⊆ Metric.ball 0 R
  obtain ⟨C, hC⟩ := h.cont.bounded_above_of_compact_support h.supp
  --> C : ℝ;  hC : ∀ (x : Cfg N), ‖P x‖ ≤ C
  refine ⟨C * ∏ l ∈ ({i}ᶜ : Finset _), ∫ p, bl R p, fun t ht => ?_⟩
  --> t : ℝ;  ht : 0 < t
  --> ⊢ ∫ (x : Cfg N), gs t (x i - x j) * P x ≤ (C * ∏ l ∈ {i}ᶜ, ∫ (p : Space), bl R p) / t ^ 3
  let F (l) := if l = i then gs t else bl R
  have e (G : Fin N → (Space → ℝ) → ℝ) : ∏ l, G l (F l) = G i (gs t) * ∏ l ∈ ({i}ᶜ : Finset _), G l (bl R) := by
    rw [Fintype.prod_eq_mul_prod_compl i]
    --> ⊢ G i (F i) * ∏ i ∈ {i}ᶜ, G i (F i) = G i (gs t) * ∏ l ∈ {i}ᶜ, G l (bl R)
    exact congr_arg₂ _ (by simp [F]) (Finset.prod_congr rfl fun l hl => by simp at hl; /-> l : Fin N;  hl : ¬l = i  ⊢ G l (F l) = G l (bl R) -/ simp [F, hl])
  --> e : ∀ (G : Fin N → (Space → ℝ) → ℝ), ∏ l, G l (F l) = G i (gs t) * ∏ l ∈ {i}ᶜ, G l (bl R)
  rw [← mp_int mp mp.measurable oo oo]
  --> ⊢ ∫ (x : Cfg N), gs t (o x i - o x j) * P (o x) ≤ (C * ∏ l ∈ {i}ᶜ, ∫ (p : Space), bl R p) / t ^ 3
  calc _ ≤ ∫ x : Cfg N, C * ∏ l, F l (x l) := by
        refine integral_mono_of_nonneg (.of_forall fun x => mul_nonneg (gs_nonneg _ _) (h.pos _))
          ((Integrable.fintype_prod fun l => ?_).const_mul _) (.of_forall fun x => ?_)
        --> l : Fin N  ⊢ Integrable (F l) volume
        · simp only [F]; split_ifs; /-> h✝ : l = i  ⊢ Integrable (gs t) volume -/ exacts [gs_int ht, bl_int R]
        --> x : Cfg N  ⊢ (fun x => gs t (o x i - o x j) * P (o x)) x ≤ (fun x => C * ∏ l, F l (x l)) x
        dsimp only
        --> ⊢ gs t (o x i - o x j) * P (o x) ≤ C * ∏ l, F l (x l)
        rw [e fun l f => f (x l), mul_left_comm, show gs t (o x i - o x j) = gs t (x i) by simp [o, hij, gs]]
        --> ⊢ gs t (x i) * P (o x) ≤ gs t (x i) * (C * ∏ l ∈ {i}ᶜ, bl R (x l))
        refine mul_le_mul_of_nonneg_left ?_ (gs_nonneg _ _)
        --> ⊢ P (o x) ≤ C * ∏ l ∈ {i}ᶜ, bl R (x l)
        by_cases hx : P (o x) = 0
        --> hx : P (o x) = 0
        · exact hx ▸ mul_nonneg ((norm_nonneg _).trans (hC 0)) (Finset.prod_nonneg fun _ _ => bl_nonneg _ _)
        --> hx : ¬P (o x) = 0
        have := mem_ball_zero_iff.1 (hR ⟨o x, subset_tsupport _ hx, oo x⟩)
        --> this : ‖x‖ < R
        rw [Finset.prod_eq_one (f := fun l => bl R (x l)) fun l _ => if_pos ((norm_le_pi_norm x l).trans_lt this), mul_one]
        --> ⊢ P (o x) ≤ C
        exact (le_abs_self _).trans (hC _)
    _ = _ := by
        rw [integral_const_mul, integral_fintype_prod_volume_eq_prod, e fun l f => ∫ p, f p, gs_integral ht]; /-> ⊢ C * (1 / t ^ 3 * ∏ l ∈ {i}ᶜ, ∫ (p : Space), bl R p) = (C * ∏ l ∈ {i}ᶜ, ∫ (p : Space), bl R p) / t ^ 3 -/ ring

variable {m}
lemma Dens.rep (h : Dens P) (hm : Cap m d) : Rep (law P) (pot m cb) fun t => pot m (gs t) := by
  have := h.fin
  --> this : IsFiniteMeasure (law P)
  have a (z) : bg m cb z = 2 * ∫ t in Set.Ioi 0, bg m (gs t) z :=
    (Rep.mk' (F := fun t y => gs t (z - y)) (Continuous.measurable (by fun_prop)) (fun _ _ => gs_nonneg _ _) d
      (fun _ _ => gs_norm _ _) (fun t ht => hm t ht z) fun _ => gs_dt _).eq
  have M := (bg_cont m (α := ℝ × Space) continuous_fst continuous_snd).measurable
  --> M : Measurable fun a => bg m (gs a.1) a.2
  have b := (Rep.mk' (μ := m) (F := fun t => bg m (gs t)) M (bg_nonneg m) _ (bg_le m)
    (fun t ht => int_le (bg_nonneg m t) (hm t ht)) a).eq
  --> b : ∫ (x : Space), bg m cb x ∂m = 2 * ∫ (t : ℝ) in Set.Ioi 0, ∫ (x : Space), bg m (gs t) x ∂m
  refine ((Rep.sum _ fun i _ => Rep.sum _ fun j hj => ?_).sub (Rep.sum _ fun i _ => ?_)).add (Rep.div ?_ 2)
  --> i : Fin N;  x✝ : i ∈ Finset.univ;  j : Fin N;  hj : j ∈ Finset.Iio i
  --> ⊢ Rep (law P) (fun x => cb (x i - x j)) fun t x => gs t (x i - x j)
  · obtain ⟨D, hD⟩ := h.pair (Finset.mem_Iio.1 hj).ne
    --> D : ℝ;  hD : ∀ (t : ℝ), 0 < t → ∫ (x : Cfg N), gs t (x i - x j) * P x ≤ D / t ^ 3
    simp only [h.eq] at hD
    --> hD : ∀ (t : ℝ), 0 < t → ∫ (x : Cfg N), gs t (x i - x j) ∂law P ≤ D / t ^ 3
    exact .mk' (Continuous.measurable (by fun_prop)) (fun _ _ => gs_nonneg _ _) D (fun _ _ => gs_norm _ _) hD
      fun _ => gs_dt _
  --> i : Fin N;  x✝ : i ∈ Finset.univ  ⊢ Rep (law P) (fun x => bg m cb (x i)) fun t x => bg m (gs t) (x i)
  · exact .mk' (bg_cont m continuous_fst (by fun_prop)).measurable (fun _ _ => bg_nonneg m _ _) _
      (fun _ _ => bg_le m _ _) (fun t ht => int_le (fun _ => bg_nonneg m _ _) fun _ => hm t ht _) fun _ => a _
  --> ⊢ Rep (law P) (fun x => ∫ (z : Space), bg m cb z ∂m) fun t x => ∫ (z : Space), bg m (gs t) z ∂m
  · exact .mk' (M.stronglyMeasurable.integral_prod_right'.measurable.comp measurable_fst)
      (fun t _ => integral_nonneg (bg_nonneg m t)) _
      (fun t _ => norm_integral_le_of_norm_le_const (.of_forall (bg_le m t)))
      (fun t ht => int_le (fun _ => integral_nonneg (bg_nonneg m t)) fun _ => int_le (bg_nonneg m t) (hm t ht))
      fun _ => b

lemma Dens.int (h : Dens P) (hm : Cap m d) : Integrable fun x => pot m cb x * P x := by
  have := h.fin
  --> this : IsFiniteMeasure (law P)
  have r := h.rep hm
  --> r : Rep (law P) (pot m cb) fun t => pot m (gs t)
  have := (r.1.integral_prod_right.const_mul 2).congr (EventuallyEq.symm r.2)
  --> this : Integrable (pot m cb) (law P)
  simpa [h.pos] using (integrable_withDensity_iff h.cont.measurable.ennreal_ofReal (by simp)).1 this

/-- The structure factor, times `N`. -/
def Sq (m : Measure Space) (P : Cfg N → ℝ) (q : Space) : ℝ := ∫ x : Cfg N, ‖∑ i, pw q (x i) - hat m q‖ ^ 2 * P x
def Et (m : Measure Space) (P : Cfg N → ℝ) (t : ℝ) : ℝ := ∫ q, gh t q * (Sq m P q - N)

lemma Dens.master (h : Dens P) (h1 : ∫ x, P x = 1) (hm : Cap m d) :
    Bd (Sq m P) ∧ IntegrableOn (Et m P) (Set.Ioi 0) ∧ ∫ x, pot m cb x * P x = ∫ t in Set.Ioi 0, Et m P t ∧
      ∀ t, 0 < t → -(N * (2 * d / t ^ 3)) ≤ Et m P t := by
  have := h.fin
  --> this : IsFiniteMeasure (law P)
  have u : (law P).real Set.univ = 1 := by simpa [h1] using (h.eq fun _ => 1).symm
  have r := h.rep hm
  --> r : Rep (law P) (pot m cb) fun t => pot m (gs t)
  have c : Continuous fun z : Space × Cfg N => ‖∑ i, pw z.1 (z.2 i) - hat m z.1‖ ^ 2 := by fun_prop
  obtain ⟨C, b⟩ : ∃ C, ∀ q (x : Cfg N), ‖‖∑ i, pw q (x i) - hat m q‖ ^ 2‖ ≤ C :=
    ⟨(∑ i : Fin N, 1 + 1 * m.real Set.univ) ^ 2, fun q x => by
      --> q : Space;  x : Cfg N  ⊢ ‖‖∑ i, pw q (x i) - hat m q‖ ^ 2‖ ≤ (∑ i, 1 + 1 * m.real Set.univ) ^ 2
      rw [norm_pow, norm_norm]; gcongr
      --> ⊢ ‖∑ i, pw q (x i) - hat m q‖ ≤ ∑ i, 1 + 1 * m.real Set.univ
      exact norm_sub_le_of_le (norm_sum_le_of_le _ (by simp)) (hat_le m q)⟩
  have B : Bd (Sq m P) := by
    unfold Sq; simp only [h.eq]
    --> ⊢ Bd fun q => ∫ (x : Cfg N), ‖∑ i, pw q (x i) - hat m q‖ ^ 2 ∂law P
    exact ⟨c.stronglyMeasurable.integral_prod_right'.measurable, _,
      fun q => norm_integral_le_of_norm_le_const (.of_forall (b q))⟩
  have e (t) (ht : 0 < t) : Integrable (pot m (gs t)) (law P) ∧ Et m P t = 2 * ∫ x, pot m (gs t) x ∂law P := by
    have I : Integrable (uncurry fun q (x : Cfg N) => gh t q * ‖∑ i, pw q (x i) - hat m q‖ ^ 2) (volume.prod (law P)) :=
      ((gh_int ht).comp_fst _).mul_bdd c.aestronglyMeasurable (.of_forall fun _ => b _ _)
    have J := I.integral_prod_right
    --> J : Integrable (fun y => ∫ (x : Space), uncurry (fun q x => gh t q * ‖∑ i, pw q (x i) - hat m q‖ ^ 2) (x, y)) (law P)
    have s := integral_integral_swap I
    --> s : ∫ (x : Space), ∫ (y : Cfg N), gh t x * ‖∑ i, pw x (y i) - hat m x‖ ^ 2 ∂law P = ∫ (y : Cfg N), ∫ (x : Space), gh t x * ‖∑ i, pw x (y i) - hat m x‖ ^ 2 ∂law P
    simp only [uncurry, ← pot_fourier m ht, integral_const_mul] at J s
    --> J : Integrable (fun y => 2 * pot m (gs t) y + ↑N) (law P)
    --> s : ∫ (x : Space), gh t x * ∫ (a : Cfg N), ‖∑ i, pw x (a i) - hat m x‖ ^ 2 ∂law P = ∫ (y : Cfg N), 2 * pot m (gs t) y + ↑N ∂law P
    have K : Integrable (pot m (gs t)) (law P) := by
      simpa using (J.sub (integrable_const (N : ℝ))).div_const 2
    refine ⟨K, ?_⟩
    --> ⊢ Et m P t = 2 * ∫ (x : Cfg N), pot m (gs t) x ∂law P
    simp only [Et, mul_sub]
    --> ⊢ ∫ (q : Space), gh t q * Sq m P q - gh t q * ↑N = 2 * ∫ (x : Cfg N), pot m (gs t) x ∂law P
    rw [integral_sub (B.gh ht) ((gh_int ht).mul_const _), integral_mul_const, gh_integral ht]
    --> ⊢ (∫ (a : Space), gh t a * Sq m P a) - 1 * ↑N = 2 * ∫ (x : Cfg N), pot m (gs t) x ∂law P
    simp only [Sq, h.eq, s]
    --> ⊢ ∫ (y : Cfg N), 2 * pot m (gs t) y + ↑N ∂law P - 1 * ↑N = 2 * ∫ (x : Cfg N), pot m (gs t) x ∂law P
    rw [integral_add (K.const_mul _) (integrable_const _), integral_const_mul]; /-> ⊢ 2 * ∫ (a : Cfg N), pot m (gs t) a ∂law P + ∫ (a : Cfg N), ↑N ∂law P - 1 * ↑N = … -/ simp [u]
  refine ⟨B, IntegrableOn.congr_fun (r.1.integral_prod_left.const_mul 2) (fun t ht => (e t ht).2.symm)
    measurableSet_Ioi, ?_, fun t ht => ?_⟩
  --> ⊢ ∫ (x : Cfg N), pot m cb x * P x = ∫ (t : ℝ) in Set.Ioi 0, Et m P t
  · rw [h.eq, r.eq, setIntegral_congr_fun measurableSet_Ioi fun t ht => (e t ht).2, integral_const_mul]
  --> t : ℝ;  ht : 0 < t
  · have := integral_mono (integrable_const (-(N * (d / t ^ 3)))) (e t ht).1 fun x => by
      --> x : Cfg N  ⊢ -(↑N * (d / t ^ 3)) ≤ pot m (gs t) x
      have a : 0 ≤ ∑ i, ∑ j ∈ Finset.Iio i, gs t (x i - x j) :=
        Finset.sum_nonneg fun _ _ => Finset.sum_nonneg fun _ _ => gs_nonneg _ _
      have b := Finset.sum_le_sum (s := .univ) fun i _ => hm t ht (x i)
      --> b : ∑ i, bg m (gs t) (x i) ≤ ∑ i, d / t ^ 3
      have c : 0 ≤ ∫ z, bg m (gs t) z ∂m := integral_nonneg (bg_nonneg m t)
      simp only [pot]; simp at b; /-> b : ∑ i, bg m (gs t) (x i) ≤ ↑N * (d / t ^ 3)  ⊢ -(↑N * (d / t ^ 3)) ≤ ∑ i, ∑ j < i, gs t (x i - x j) - ∑ i, bg m (gs t) (x i) + (∫ (z : Space), bg m (gs t) z ∂m) / 2 -/ linarith
    --> this : ∫ (x : Cfg N), -(↑N * (d / t ^ 3)) ∂law P ≤ ∫ (x : Cfg N), pot m (gs t) x ∂law P
    rw [integral_const, u, one_smul] at this
    --> this : -(↑N * (d / t ^ 3)) ≤ ∫ (x : Cfg N), pot m (gs t) x ∂law P
    rw [(e t ht).2, mul_div_assoc]; /-> ⊢ -(↑N * (2 * (d / t ^ 3))) ≤ 2 * ∫ (x : Cfg N), pot m (gs t) x ∂law P -/ linarith

end EG
end

/-! Changing the unit of length. -/
noncomputable section
open MeasureTheory Real Filter Topology Function
namespace EG
variable {N : ℕ}

def cube (L : ℝ) : Set Space := {x | ∀ k, x k ∈ Set.Icc 0 L}
lemma cube_eq (L : ℝ) : cube L = WithLp.ofLp ⁻¹' Set.Icc 0 fun _ => L := by
  ext x; /-> x : Space  ⊢ x ∈ cube L ↔ x ∈ WithLp.ofLp ⁻¹' Set.Icc 0 fun x => L -/ simp [cube, Pi.le_def, forall_and]
lemma cube_compact (L : ℝ) : IsCompact (cube L) := by
  rw [cube_eq]; /-> ⊢ IsCompact (WithLp.ofLp ⁻¹' Set.Icc 0 fun x => L) -/ exact (EuclideanSpace.equiv (Fin 3) ℝ).toHomeomorph.isCompact_preimage.2 isCompact_Icc
lemma cube_vol {L : ℝ} (h : 0 ≤ L) : volume (cube L) = ENNReal.ofReal (L ^ 3) := by
  rw [cube_eq, (PiLp.volume_preserving_ofLp _).measure_preimage nullMeasurableSet_Icc, Real.volume_Icc_pi]
  --> ⊢ ∏ i, ENNReal.ofReal (L - 0 i) = ENNReal.ofReal (L ^ 3)
  simp [h]
/-- The background, with `u` electrons per unit length. -/
def bk (u L : ℝ) : Measure Space := (u ^ 3).toNNReal • volume.restrict (cube L)
instance (u L : ℝ) : IsFiniteMeasure (bk u L) := by
  have := isFiniteMeasure_restrict.2 ((cube_compact L).measure_lt_top (μ := volume)).ne
  --> this : IsFiniteMeasure (volume.restrict (cube L))
  unfold bk; /-> ⊢ IsFiniteMeasure ((u ^ 3).toNNReal • volume.restrict (cube L)) -/ infer_instance
lemma bk_int {E : Type*} [NormedAddCommGroup E] [NormedSpace ℝ E] {u : ℝ} (hu : 0 < u) (L : ℝ) (f : Space → E) :
    ∫ y, f y ∂bk u L = u ^ 3 • ∫ y in cube L, f y := by
  rw [bk, integral_smul_nnreal_measure, NNReal.smul_def, Real.coe_toNNReal _ (by positivity)]
lemma bk_cap {u : ℝ} (hu : 0 < u) (L : ℝ) : Cap (bk u L) (u ^ 3) := fun t ht z => by
  --> ⊢ bg (bk u L) (gs t) z ≤ u ^ 3 / t ^ 3
  rw [bg, bk_int hu, smul_eq_mul, ← mul_one_div, ← gs_integral ht, ← integral_sub_left_eq_self (gs t) _ z]
  --> ⊢ u ^ 3 * ∫ (y : Space) in cube L, gs t (z - y) ≤ u ^ 3 * ∫ (x : Space), gs t (z - x) ∂volume
  exact mul_le_mul_of_nonneg_left (setIntegral_le_integral ((gs_int ht).comp_sub_left z)
    (.of_forall fun _ => gs_nonneg _ _)) (by positivity)
lemma side_pos {rs : ℝ} (h : 0 < rs) : 0 < side rs := by unfold side; /-> ⊢ 0 < (4 * π / 3) ^ (1 / 3) * rs -/ positivity

lemma coulomb_eq {rs u L : ℝ} {n : ℕ} (h : 0 < rs) (hu : 0 < u) (hL : n = u * L) (x : Cfg N) :
    coulomb rs n ((side rs * u) • x) = (side rs * u)⁻¹ * pot (bk u L) cb x := by
  have s := side_pos h
  --> s : 0 < side rs
  have e (f : Space → ℝ) : ∫ t in Set.Icc (0 : Fin 3 → ℝ) (fun _ => n), f (∑ k, t k • edge rs k) =
      ∫ y, f ((side rs * u) • y) ∂bk u L := by
    have a (y : Space) : ∑ k, y k • edge rs k = side rs • y := by
      ext k; /-> k : Fin 3  ⊢ (∑ k, y.ofLp k • edge rs k).ofLp k = (side rs • y).ofLp k -/ fin_cases k <;> simp [edge, Fin.sum_univ_three, mul_comm]
    rw [← (PiLp.volume_preserving_ofLp _).setIntegral_preimage_emb
      (MeasurableEquiv.toLp 2 _).symm.measurableEmbedding, ← cube_eq, bk_int hu]
    --> ⊢ ∫ (x : WithLp 2 (Fin 3 → ℝ)) in cube ↑n, f (∑ k, x.ofLp k • edge rs k) ∂volume = u ^ 3 • ∫ (y : Space) in cube L, f ((side rs * u) • y)
    simp only [a, mul_smul]
    --> ⊢ ∫ (x : WithLp 2 (Fin 3 → ℝ)) in cube ↑n, f (side rs • x) ∂volume = u ^ 3 • ∫ (y : Space) in cube L, f (side rs • u • y)
    rw [Measure.setIntegral_comp_smul_of_pos _ (fun y => f (side rs • y)) _ hu, finrank_euclideanSpace_fin,
      smul_inv_smul₀ (by positivity)]
    --> ⊢ … = ∫ (x : Space) in u • cube L, f (side rs • x) ∂volume
    congr 2; ext y
    --> y : Space  ⊢ y ∈ cube ↑n ↔ y ∈ u • cube L
    simp [Set.mem_smul_set_iff_inv_smul_mem₀ hu.ne', cube, hL, hu, inv_mul_le_iff₀]
  --> e : ∀ (f : Space → ℝ), ∫ (t : Fin 3 → ℝ) in Set.Icc 0 fun x => ↑n, f (∑ k, t k • edge rs k) = ∫ (y : Space), f ((side rs * u) • y) ∂bk u L
  have c (y z : Space) : 1 / ‖(side rs * u) • y - (side rs * u) • z‖ = (side rs * u)⁻¹ * cb (y - z) := by
    rw [← smul_sub, norm_smul, norm_of_nonneg (by positivity), cb]; /-> ⊢ 1 / (side rs * u * ‖y - z‖) = (side rs * u)⁻¹ * (1 / ‖y - z‖) -/ ring
  have b (z) : background rs n ((side rs * u) • z) = (side rs * u)⁻¹ * bg (bk u L) cb z := by
    rw [background, e fun y => 1 / ‖(side rs * u) • z - y‖]; /-> ⊢ ∫ (y : Space), 1 / ‖(side rs * u) • z - (side rs * u) • y‖ ∂bk u L = (side rs * u)⁻¹ * bg (bk u L) cb z -/ simp only [c, integral_const_mul, bg]
  rw [coulomb, e]
  --> ⊢ ∑ i, ∑ j < i, 1 / ‖((side rs * u) • x) i - ((side rs * u) • x) j‖ - ∑ i, background rs n (((side rs * u) • x) i) + (∫ (y : Space), background rs n ((side rs * u) • y) ∂bk u L) / 2 = (side rs * u)⁻¹ * pot (bk u L) cb x
  simp only [Pi.smul_apply, b, c, integral_const_mul, ← Finset.mul_sum, pot]; /-> ⊢ (side rs * u)⁻¹ * ∑ i, ∑ i_1 < i, cb (x i - x i_1) - (side rs * u)⁻¹ * ∑ i, bg (bk u L) cb (x i) + ((side rs * u)⁻¹ * ∫ (a : Space), bg (bk u L) cb a ∂bk u L) / 2 = (side rs * u)⁻¹ * (∑ i, ∑ j < i, cb (x i - x j) - ∑ i, bg (bk u L) cb (x i) + (∫ (a : Space), bg (bk u L) cb a ∂bk u L) / 2) -/ ring

def sp (N up : ℕ) (i : Fin N) : Bool := decide (i.val < up)
def cls (s : Fin N → Bool) (b : Bool) : Finset (Fin N) := {i | s i = b}
structure Wave (s : Fin N → Bool) (L : ℝ) (ψ : Cfg N → ℝ) : Prop where
  smooth : ContDiff ℝ (⊤ : ℕ∞) ψ
  supp : HasCompactSupport ψ
  anti : ∀ i j, i ≠ j → s i = s j → ∀ x, ψ (x ∘ Equiv.swap i j) = -ψ x
  inside : ∀ x, ψ x ≠ 0 → ∀ i, x i ∈ cube L
variable {s : Fin N → Bool} {L : ℝ} {ψ : Cfg N → ℝ}
lemma Wave.dens (w : Wave s L ψ) : Dens fun x => ψ x ^ 2 :=
  ⟨w.smooth.continuous.pow 2, w.supp.comp_left (g := fun y : ℝ => y ^ 2) (by simp), fun _ => sq_nonneg _⟩
lemma isGas_iff {rs : ℝ} {n up : ℕ} {ψ : Cfg (n ^ 3) → ℝ} :
    IsGas rs n up ψ ↔ Wave (sp _ up) (side rs * n) ψ ∧ ∫ x, ψ x ^ 2 = 1 :=
  ⟨fun ⟨⟨a, b, c, d⟩, e⟩ => ⟨⟨a, b, fun i j h k => c i j h (decide_eq_decide.1 k), e⟩, d⟩,
   fun ⟨⟨a, b, c, e⟩, d⟩ => ⟨⟨a, b, fun i j h k => c i j h (decide_eq_decide.2 k), d⟩, e⟩⟩
lemma sum_cls (s : Fin N → Bool) (f : Bool → Fin N → ℝ) : ∑ i, f (s i) i = ∑ b, ∑ i ∈ cls s b, f b i := by
  simp only [cls, Finset.sum_filter]; rw [Finset.sum_comm]; /-> ⊢ ∑ i, f (s i) i = ∑ y, ∑ x, if s y = x then f x y else 0 -/ simp only [Finset.sum_ite_eq, Finset.mem_univ, if_true]

lemma Wave.rescale (w : Wave s L ψ) {c k L' : ℝ} (hc : 0 < c) (hk : 0 ≤ k) (hL : L = c * L') :
    ∃ φ, Wave s L' φ ∧ kinetic φ = k * c ^ 2 * kinetic ψ ∧
      ∀ F : Cfg N → ℝ, ∫ x, F (c • x) * φ x ^ 2 = k * ∫ x, F x * ψ x ^ 2 := by
  let A := √(k * c ^ Module.finrank ℝ (Cfg N))
  have e (f : Cfg N → ℝ) : ∫ x, A ^ 2 * f (c • x) = k * ∫ x, f x := by
    rw [integral_const_mul, Measure.integral_comp_smul, sq_sqrt (by positivity), abs_of_pos (by positivity),
      smul_eq_mul]; /-> ⊢ k * c ^ Module.finrank ℝ (Cfg N) * ((c ^ Module.finrank ℝ (Cfg N))⁻¹ * ∫ (x : Cfg N), f x) = k * ∫ (x : Cfg N), f x -/ field_simp
  have := w.smooth
  --> this : ContDiff ℝ (↑⊤) ψ
  refine ⟨fun x => A * ψ (c • x), ⟨by fun_prop, (w.supp.comp_smul hc.ne').mul_left, fun i j a b x => ?_,
    fun x hx i l => ?_⟩, ?_, fun F => ?_⟩
  --> i j : Fin N;  a : i ≠ j;  b : s i = s j;  x : Fin N → Space
  --> ⊢ A * ψ (c • x ∘ ⇑(Equiv.swap i j)) = -(A * ψ (c • x))
  · rw [← mul_neg, ← w.anti i j a b]; /-> ⊢ A * ψ (c • x ∘ ⇑(Equiv.swap i j)) = A * ψ ((c • x) ∘ ⇑(Equiv.swap i j)) -/ rfl
  --> x : Cfg N;  hx : A * ψ (c • x) ≠ 0;  i : Fin N;  l : Fin 3  ⊢ (x i).ofLp l ∈ Set.Icc 0 L'
  · simpa [hL, hc] using w.inside _ (right_ne_zero_of_mul hx) i l
  --> ⊢ (kinetic fun x => A * ψ (c • x)) = k * c ^ 2 * kinetic ψ
  · have d (x v : Cfg N) : fderiv ℝ (fun x => A * ψ (c • x)) x v = A * (c * fderiv ℝ ψ (c • x) v) := by
      have := this.differentiable (by simp)
      --> this : Differentiable ℝ ψ
      rw [fderiv_const_mul (by fun_prop), fderiv_comp_smul]; /-> ⊢ (A • c • fderiv ℝ ψ (c • x)) v = A * (c * (fderiv ℝ ψ (c • x)) v) -/ rfl
    simp only [kinetic, d, mul_pow, ← Finset.mul_sum]
    --> ⊢ 1 / 2 * ∫ (x : Fin N → Space), A ^ 2 * (c ^ 2 * ∑ i, ∑ i_1, (fderiv ℝ ψ (c • x)) (Pi.single i (EuclideanSpace.single i_1 1)) ^ 2) = k * c ^ 2 * (1 / 2 * ∫ (x : Fin N → Space), ∑ i, ∑ k, (fderiv ℝ ψ x) (Pi.single i (EuclideanSpace.single k 1)) ^ 2)
    rw [e fun x => c ^ 2 * ∑ i, ∑ k, fderiv ℝ ψ x (Pi.single i (EuclideanSpace.single k 1)) ^ 2,
      integral_const_mul]; /-> ⊢ 1 / 2 * (k * (c ^ 2 * ∫ (a : Cfg N), ∑ i, ∑ k, (fderiv ℝ ψ a) … ^ 2)) = k * c ^ 2 * (1 / 2 * ∫ (x : Fin N → Space), ∑ i, ∑ k, (fderiv ℝ ψ x) (Pi.single i (EuclideanSpace.single k 1)) ^ 2) -/ ring
  --> F : Cfg N → ℝ
  --> ⊢ ∫ (x : Cfg N), F (c • x) * (fun x => A * ψ (c • x)) x ^ 2 = k * ∫ (x : Cfg N), F x * ψ x ^ 2
  · rw [← e]; congr 1; funext x; /-> x : Cfg N  ⊢ F (c • x) * (fun x => A * ψ (c • x)) x ^ 2 = A ^ 2 * (F (c • x) * ψ (c • x) ^ 2) -/ ring

/-- The Fermi radii at unit density, and the kinetic and exchange energies of the Fermi balls. -/
def kap : ℝ := (4 * π / 3) ^ (1 / 3 : ℝ)
def fr (p : ℝ) (b : Bool) : ℝ := if b then p else 1 - p
def rad (p : ℝ) (b : Bool) : ℝ := fr p b ^ (1 / 3 : ℝ) / kap
def e0 (R : Bool → ℝ) : ℝ := ∑ b, 8 * π ^ 3 / 5 * R b ^ 5
def x0 (R : Bool → ℝ) : ℝ := ∑ b, 2 * π * R b ^ 4
/-- Minus Dirac's coefficient. -/
def dirac (p : ℝ) : ℝ := x0 (rad p) / kap
lemma kap_pos : 0 < kap := by unfold kap; positivity
lemma cbrt_pow {x : ℝ} (h : 0 ≤ x) (n : ℕ) : (x ^ (1 / 3 : ℝ)) ^ n = x ^ (n / 3 : ℝ) := by
  rw [← rpow_natCast, ← rpow_mul h]; /-> ⊢ x ^ (1 / 3 * ↑n) = x ^ (↑n / 3) -/ ring_nf
lemma cbrt_cube {x : ℝ} (h : 0 ≤ x) : (x ^ (1 / 3 : ℝ)) ^ 3 = x := by rw [cbrt_pow h]; /-> ⊢ x ^ (↑3 / 3) = x -/ simp
lemma kap_cube : kap ^ 3 = 4 * π / 3 := cbrt_cube (by positivity)
variable {p : ℝ}
lemma fr_nonneg (h : p ∈ Set.Icc 0 1) (b : Bool) : 0 ≤ fr p b := by cases b <;> simp [fr, h.1, h.2]
lemma rad_nonneg (h : p ∈ Set.Icc 0 1) (b : Bool) : 0 ≤ rad p b :=
  div_nonneg (rpow_nonneg (fr_nonneg h b) _) kap_pos.le
lemma vb_rad (h : p ∈ Set.Icc 0 1) (b : Bool) : vb (rad p b) = fr p b := by
  rw [vb, rad, div_pow, kap_cube, cbrt_cube (fr_nonneg h b)]; /-> ⊢ 4 * π / 3 * (fr p b / (4 * π / 3)) = fr p b -/ field_simp
lemma fermi_eq (h : share ∈ Set.Icc 0 1) (rs : ℝ) : fermiGas rs = e0 (rad share) / side rs ^ 2 := by
  have k := kap_pos
  --> k : 0 < kap
  have a : (9 * π / 2) ^ (2 / 3 : ℝ) = (3 / 2 * kap) ^ 2 := by
    rw [show 9 * π / 2 = (3 / 2 * kap) ^ 3 by rw [mul_pow, kap_cube]; ring, ← rpow_natCast,
      ← rpow_mul (by positivity)]; /-> ⊢ (3 / 2 * kap) ^ (↑3 * (2 / 3)) = (3 / 2 * kap) ^ 2 -/ norm_num
  simp only [fermiGas, e0, rad, div_pow, cbrt_pow (fr_nonneg h _), a, show side rs = kap * rs from rfl]
  --> ⊢ 3 / 10 * (3 / 2 * kap) ^ 2 * (share ^ (5 / 3) + (1 - share) ^ (5 / 3)) / rs ^ 2 = (∑ x, 8 * π ^ 3 / 5 * (fr share x ^ (↑5 / 3) / kap ^ 5)) / (kap * rs) ^ 2
  rw [show π = 3 / 4 * kap ^ 3 by rw [kap_cube]; /-> ⊢ π = 3 / 4 * (4 * π / 3) -/ ring]
  --> ⊢ … = (∑ x, 8 * (3 / 4 * kap ^ 3) ^ 3 / 5 * (fr share x ^ (↑5 / 3) / kap ^ 5)) / (kap * rs) ^ 2
  simp [fr]; field_simp; /-> ⊢ 5 * … * 4 ^ 3 / rs ^ 2 = 10 * 2 ^ 2 * (share ^ (5 / 3) + (1 - share) ^ (5 / 3)) * 8 / rs ^ 2 -/ ring
lemma cls_card (h : p ∈ Set.Icc 0 1) (N : ℕ) (b : Bool) :
    |(cls (sp N ⌊p * N⌋₊) b).card - vb (rad p b) * N| < 1 := by
  have a := Nat.floor_le (mul_nonneg h.1 N.cast_nonneg)
  --> a : ↑⌊p * ↑N⌋₊ ≤ p * ↑N
  have c := Nat.lt_floor_add_one (p * N)
  --> c : p * ↑N < ↑⌊p * ↑N⌋₊ + 1
  have d : ⌊p * N⌋₊ ≤ N := Nat.floor_le_of_le (mul_le_of_le_one_left N.cast_nonneg h.2)
  have e : (cls (sp N ⌊p * N⌋₊) true).card = ⌊p * N⌋₊ := by simp [cls, sp, Fin.card_filter_val_lt, d]
  have f := sum_cls (sp N ⌊p * N⌋₊) fun _ _ => 1
  --> f : ∑ i, 1 = ∑ b, ∑ i ∈ cls (sp N ⌊p * ↑N⌋₊) b, 1
  simp [e] at f
  --> f : ↑N = ↑⌊p * ↑N⌋₊ + ↑(cls (sp N ⌊p * ↑N⌋₊) false).card
  rw [vb_rad h, abs_lt]
  --> ⊢ -1 < ↑(cls (sp N ⌊p * ↑N⌋₊) b).card - fr p b * ↑N ∧ ↑(cls (sp N ⌊p * ↑N⌋₊) b).card - fr p b * ↑N < 1
  cases b <;> simp only [e, fr, if_true, Bool.false_eq_true, if_false] <;> constructor <;> linarith

/-- A bound at unit density gives the claim. -/
lemma claim_of (h : share ∈ Set.Icc 0 1) {b l0 : ℝ} (h0 : 0 < l0)
    (H : ∀ l ∈ Set.Ioo 0 l0, ∀ᶠ n : ℕ in atTop, ∀ ψ, Wave (sp (n ^ 3) ⌊share * (n ^ 3 : ℕ)⌋₊) n ψ → ∫ x, ψ x ^ 2 = 1 →
      (n ^ 3 : ℕ) * (e0 (rad share) + l * (b * kap)) ≤ kinetic ψ + l * ∫ x, pot (bk 1 n) cb x * ψ x ^ 2) :
    Claim b := by
  have k := kap_pos
  --> k : 0 < kap
  refine ⟨l0 / kap, by positivity, fun rs ⟨r0, r1⟩ => ?_⟩
  --> rs : ℝ;  x✝ : rs ∈ Set.Ioo 0 (l0 / kap);  r0 : 0 < rs;  r1 : rs < l0 / kap
  --> ⊢ ∀ᶠ (n : ℕ) in atTop, ∀ (ψ : (Fin (n ^ 3) → Space) → ℝ), IsGas rs n ⌊share * ↑n ^ 3⌋₊ ψ → ↑n ^ 3 * (fermiGas rs + b / rs) ≤ energy (coulomb rs n) ψ
  have s := side_pos r0
  --> s : 0 < side rs
  filter_upwards [H (side rs) ⟨s, (lt_div_iff₀' k).1 r1⟩] with n hn ψ hψ
  --> n : ℕ
  --> hn : ∀ (ψ : Cfg (n ^ 3) → ℝ), Wave (sp (n ^ 3) ⌊share * ↑(n ^ 3)⌋₊) (↑n) ψ → ∫ (x : Cfg (n ^ 3)), ψ x ^ 2 = 1 → ↑(n ^ 3) * (e0 (rad share) + side rs * (b * kap)) ≤ kinetic ψ + side rs * ∫ (x : Cfg (n ^ 3)), pot (bk 1 ↑n) cb x * ψ x ^ 2
  --> ψ : (Fin (n ^ 3) → Space) → ℝ;  hψ : IsGas rs n ⌊share * ↑n ^ 3⌋₊ ψ
  obtain ⟨w, h1⟩ := isGas_iff.1 hψ
  --> w : Wave (sp (n ^ 3) ⌊share * ↑n ^ 3⌋₊) (side rs * ↑n) ψ;  h1 : ∫ (x : Cfg (n ^ 3)), ψ x ^ 2 = 1
  obtain ⟨φ, w, a, c⟩ := w.rescale s zero_le_one rfl
  --> φ : Cfg (n ^ 3) → ℝ;  w : Wave (sp (n ^ 3) ⌊share * ↑n ^ 3⌋₊) (↑n) φ
  --> a : kinetic φ = 1 * side rs ^ 2 * kinetic ψ
  --> c : ∀ (F : Cfg (n ^ 3) → ℝ), ∫ (x : Cfg (n ^ 3)), F (side rs • x) * φ x ^ 2 = 1 * ∫ (x : Cfg (n ^ 3)), F x * ψ x ^ 2
  push_cast at hn
  --> hn : ∀ (ψ : Cfg (n ^ 3) → ℝ), Wave (sp (n ^ 3) ⌊share * ↑n ^ 3⌋₊) (↑n) ψ → ∫ (x : Cfg (n ^ 3)), ψ x ^ 2 = 1 → ↑n ^ 3 * … ≤ …
  have := hn φ w (by simpa [h1] using c fun _ => 1)
  --> this : ↑n ^ 3 * (e0 (rad share) + side rs * (b * kap)) ≤ kinetic φ + side rs * ∫ (x : Cfg (n ^ 3)), pot (bk 1 ↑n) cb x * φ x ^ 2
  have d := c (coulomb rs n)
  --> d : ∫ (x : Cfg (n ^ 3)), coulomb rs n (side rs • x) * φ x ^ 2 = 1 * ∫ (x : Cfg (n ^ 3)), coulomb rs n x * ψ x ^ 2
  have e := coulomb_eq (N := n ^ 3) r0 one_pos (one_mul (n : ℝ)).symm
  --> e : ∀ (x : Cfg (n ^ 3)), coulomb rs n ((side rs * 1) • x) = (side rs * 1)⁻¹ * pot (bk 1 ↑n) cb x
  simp only [mul_one] at e
  --> e : ∀ (x : Cfg (n ^ 3)), coulomb rs n (side rs • x) = (side rs)⁻¹ * pot (bk 1 ↑n) cb x
  simp only [e, one_mul, mul_assoc, integral_const_mul] at d
  --> d : (side rs)⁻¹ * ∫ (a : Cfg (n ^ 3)), pot (bk 1 ↑n) cb a * φ a ^ 2 = …
  rw [energy, ← d, fermi_eq h]
  --> ⊢ ↑n ^ 3 * (e0 (rad share) / side rs ^ 2 + b / rs) ≤ kinetic ψ + (side rs)⁻¹ * ∫ (a : Cfg (n ^ 3)), pot (bk 1 ↑n) cb a * φ a ^ 2
  refine le_of_mul_le_mul_left (le_trans (le_of_eq ?_) (this.trans_eq ?_)) (pow_pos s 2)
  --> ⊢ side rs ^ 2 * (↑n ^ 3 * …) = ↑n ^ 3 * (e0 (rad share) + side rs * (b * kap))
  · rw [show side rs = kap * rs from rfl]; /-> ⊢ (kap * rs) ^ 2 * (↑n ^ 3 * (e0 (rad share) / (kap * rs) ^ 2 + b / rs)) = ↑n ^ 3 * (e0 (rad share) + kap * rs * (b * kap)) -/ field_simp
  --> ⊢ kinetic φ + side rs * ∫ (x : Cfg (n ^ 3)), pot (bk 1 ↑n) cb x * φ x ^ 2 = side rs ^ 2 * (kinetic ψ + …)
  · rw [a]; /-> ⊢ 1 * side rs ^ 2 * kinetic ψ + … = … -/ field_simp

end EG
end

/-! The lower bound. -/
noncomputable section
open MeasureTheory Real Filter Topology Function
namespace EG
variable {N : ℕ} {s : Fin N → Bool} {L : ℝ} {ψ : Cfg N → ℝ}

lemma Wave.antiFT (w : Wave s L ψ) (b : Bool) : Anti (cls s b) (FT fun x => ψ x) := fun i hi j hj h =>
  FT_anti fun x => by simp [cls] at hi hj; /-> hi : s i = b;  hj : s j = b  ⊢ ↑(ψ (x ∘ ⇑(Equiv.swap i j))) = -↑(ψ x) -/ simp [w.anti i j h (hi.trans hj.symm)]
lemma Wave.l2 (w : Wave s L ψ) (h1 : ∫ x, ψ x ^ 2 = 1) : MemLp (FT fun x => ψ x) 2 ∧ nn (FT fun x => ψ x) = 1 :=
  (test_real w.smooth w.supp).planch.imp_right fun h => h.trans (by simpa [nn] using h1)

lemma Wave.pauli (w : Wave s L ψ) (h1 : ∫ x, ψ x ^ 2 = 1) (hL : volume (cube L) = ENNReal.ofReal N) (b : Bool)
    {g : Space → ℝ} (hg : Bd g) (g0 : ∀ p, 0 ≤ g p) (gi : Integrable g) :
    ∑ i ∈ cls s b, mom (FT fun x => ψ x) i g ≤ N * ∫ p, g p := by
  refine ge_of_tendsto ((tendsto_id.mul_const _).mono_left (nhdsWithin_le_nhds (s := Set.Ioi (N : ℝ)))) ?_
  --> ⊢ ∀ᶠ (c : ℝ) in 𝓝[>] ↑N, ∑ i ∈ cls s b, mom (FT fun x => ↑(ψ x)) i g ≤ id c * ∫ (p : Space), g p
  filter_upwards [self_mem_nhdsWithin] with c (hc : (N : ℝ) < c)
  --> c : ℝ;  hc : ↑N < c
  have c0 := N.cast_nonneg.trans_lt hc
  --> c0 : 0 < c
  obtain ⟨K, k1, k2, k3, k4⟩ := exists_kernel (cube_compact L) (hL ▸ (ENNReal.ofReal_lt_ofReal_iff c0).2 hc)
  --> K : Space → ℂ;  k1 : Integrable K volume;  k2 : MemLp K 2 volume;  k3 : nn K ≤ c
  --> k4 : ∀ x ∈ cube L, FourierTransform.fourier K x = 1
  obtain ⟨gm, C, hC⟩ := hg
  --> gm : Measurable g;  C : ℝ;  hC : ∀ (p : Space), ‖g p‖ ≤ C
  have := EG.pauli (w.l2 h1).1 (w.l2 h1).2 (w.antiFT b) k2 c0 k3
    (fun i => FT_rep (test_real w.smooth w.supp) k1 i fun x hx => k4 _ (w.inside x (by simpa using hx) i))
    (f := fun p => √(g p)) ⟨by fun_prop, √C, fun p => by
      --> p : Space  ⊢ ‖(fun p => √(g p)) p‖ ≤ √C
      rw [norm_of_nonneg (sqrt_nonneg _)]; /-> ⊢ √(g p) ≤ √C -/ exact sqrt_le_sqrt ((le_abs_self _).trans (hC p))⟩
  --> this : Integrable (fun p => √(g p) * √(g p)) volume → (∑ i ∈ cls s b, mom (FT fun x => ↑(ψ x)) i fun p => √(g p) * √(g p)) ≤ c * ∫ (p : Space), √(g p) * √(g p)
  simp only [mul_self_sqrt (g0 _)] at this
  --> this : Integrable (fun p => g p) volume → (∑ x ∈ cls s b, mom (FT fun x => ↑(ψ x)) x fun p => g p) ≤ c * ∫ (p : Space), g p
  exact this gi

/-- `X` counts the electrons beyond the Fermi spheres. They cost kinetic energy, and control the structure factor. -/
lemma Wave.bounds (w : Wave s L ψ) (h1 : ∫ x, ψ x ^ 2 = 1) (hL : volume (cube L) = ENNReal.ofReal N)
    {R : Bool → ℝ} (hR : ∀ b, 0 ≤ R b) (hs : ∀ b, |(cls s b).card - vb (R b) * N| < 1) {δ : ℝ} (hδ : 0 < δ) :
    ∃ X : ℝ, 0 ≤ X ∧ N * e0 R - 2 * π ^ 2 * ∑ b, R b ^ 2 + 2 * π ^ 2 * δ ^ 2 * X ≤ kinetic ψ ∧
      ∃ W : Space → ℝ, (∀ q, 0 ≤ W q) ∧ Integrable W ∧ ∫ q, W q ≤ (2 * ∑ b, vb (R b + δ)) * X ∧
      ∀ m η, 0 < η → ∀ q, N - 2 * X - N * ∑ b, ov (R b + δ) q ≤
        (1 + η) * Sq m (fun x => ψ x ^ 2) q + (1 + η⁻¹) * W q := by
  obtain ⟨l2, n1⟩ := w.l2 h1
  --> l2 : MemLp (FT fun x => ↑(ψ x)) 2 volume;  n1 : nn (FT fun x => ↑(ψ x)) = 1
  obtain ⟨ki, ke⟩ := FT_kinetic w.smooth w.supp
  --> ki : ∀ (i : Fin N), Integrable (fun k => ‖k i‖ ^ 2 * ‖FT (fun x => ↑(ψ x)) k‖ ^ 2) volume
  --> ke : kinetic ψ = 2 * π ^ 2 * ∑ i, mom (FT fun x => ↑(ψ x)) i fun p => ‖p‖ ^ 2
  have pa := @Wave.pauli _ _ _ _ w h1 hL
  --> pa : ∀ (b : Bool) {g : Space → ℝ}, Bd g → (∀ (p : Space), 0 ≤ g p) → Integrable g volume → ∑ i ∈ cls s b, mom (FT fun x => ↑(ψ x)) i g ≤ ↑N * ∫ (p : Space), g p
  have an := w.antiFT
  --> an : ∀ (b : Bool), Anti (cls s b) (FT fun x => ↑(ψ x))
  have fl := FT_fluct (test_real w.smooth w.supp)
  --> fl : ∀ (q : Space) (a : ℂ), (nn fun k => ∑ i, FT (fun x => ↑(ψ x)) (k + Pi.single i q) - a * FT (fun x => ↑(ψ x)) k) = nn fun x => (∑ i, pw q (x i) - a) * ↑(ψ x)
  generalize (FT fun x => ψ x) = Φ at *
  --> Φ : Cfg N → ℂ;  l2 : MemLp Φ 2 volume;  n1 : nn Φ = 1
  --> ki : ∀ (i : Fin N), Integrable (fun k => ‖k i‖ ^ 2 * ‖Φ k‖ ^ 2) volume
  --> ke : kinetic ψ = 2 * π ^ 2 * ∑ i, mom Φ i fun p => ‖p‖ ^ 2
  --> pa : ∀ (b : Bool) {g : Space → ℝ}, Bd g → (∀ (p : Space), 0 ≤ g p) → Integrable g volume → ∑ i ∈ cls s b, mom Φ i g ≤ ↑N * ∫ (p : Space), g p
  --> an : ∀ (b : Bool), Anti (cls s b) Φ
  --> fl : ∀ (q : Space) (a : ℂ), (nn fun k => ∑ i, Φ (k + Pi.single i q) - a * Φ k) = …
  let X (b) := ∑ i ∈ cls s b, mom Φ i fun p => 1 - bl (R b + δ) p
  have X0 (b) : 0 ≤ X b := Finset.sum_nonneg fun i _ => integral_nonneg fun k =>
    mul_nonneg (sub_nonneg.2 (bl_le _ _)) (by positivity)
  have R0 (b) : 0 ≤ R b + δ := add_nonneg (hR b) hδ.le
  have I := nn_int (memLp_finsetSum .univ fun i _ => ann_l2 l2 (R (s i) + δ) i)
  --> I : Integrable (fun x => ‖∑ i, ann Φ (R (s i) + δ) i x‖ ^ 2) volume
  refine ⟨∑ b, X b, Finset.sum_nonneg fun b _ => X0 b, ?_, fun q => nn fun k => ∑ i, ann Φ (R (s i) + δ) i (k, q),
    fun _ => nn_nonneg _, I.integral_prod_right, ?_, fun m η hη q => ?_⟩
  --> ⊢ ↑N * e0 R - 2 * π ^ 2 * ∑ b, R b ^ 2 + 2 * π ^ 2 * δ ^ 2 * ∑ b, X b ≤ kinetic ψ
  · rw [ke, sum_cls s fun _ i => mom Φ i fun p => ‖p‖ ^ 2, e0, Finset.mul_sum, Finset.mul_sum, Finset.mul_sum,
      Finset.mul_sum, ← Finset.sum_sub_distrib, ← Finset.sum_add_distrib]
    --> ⊢ ∑ x, (↑N * (8 * π ^ 3 / 5 * R x ^ 5) - 2 * π ^ 2 * R x ^ 2 + 2 * π ^ 2 * δ ^ 2 * X x) ≤ ∑ i, 2 * π ^ 2 * ∑ i ∈ cls s i, mom Φ i fun p => ‖p‖ ^ 2
    refine Finset.sum_le_sum fun b _ => ?_
    --> b : Bool;  x✝ : b ∈ Finset.univ
    --> ⊢ ↑N * (8 * π ^ 3 / 5 * R b ^ 5) - 2 * π ^ 2 * R b ^ 2 + 2 * π ^ 2 * δ ^ 2 * X b ≤ 2 * π ^ 2 * ∑ i ∈ cls s b, mom Φ i fun p => ‖p‖ ^ 2
    let g (p : Space) := (R b ^ 2 + 0 * ‖p‖ + -1 * ‖p‖ ^ 2) * bl (R b) p
    have r := hR b
    --> r : 0 ≤ R b
    have g0 (p) : 0 ≤ g p ∧ g p ≤ R b ^ 2 := by
      have := norm_nonneg p
      --> this : 0 ≤ ‖p‖
      simp only [g, bl]; /-> ⊢ (0 ≤ (R b ^ 2 + 0 * ‖p‖ + -1 * ‖p‖ ^ 2) * if ‖p‖ < R b then 1 else 0) ∧ ((R b ^ 2 + 0 * ‖p‖ + -1 * ‖p‖ ^ 2) * if ‖p‖ < R b then 1 else 0) ≤ R b ^ 2 -/ split_ifs <;> constructor <;> nlinarith
    have gb : Bd g := ⟨by fun_prop, R b ^ 2, fun p => by rw [norm_of_nonneg (g0 p).1]; /-> p : Space  ⊢ g p ≤ R b ^ 2 -/ exact (g0 p).2⟩
    obtain ⟨q1, q2⟩ := quad_ball r (R b ^ 2) 0 (-1)
    --> q1 : Integrable (fun q => (R b ^ 2 + 0 * ‖q‖ + -1 * ‖q‖ ^ 2) * bl (R b) q) volume
    --> q2 : ∫ (q : Space), (R b ^ 2 + 0 * ‖q‖ + -1 * ‖q‖ ^ 2) * bl (R b) q = 4 * π * (R b ^ 2 * R b ^ 3 / 3 + 0 * R b ^ 4 / 4 + -1 * R b ^ 5 / 5)
    have a := (pa b gb (fun p => (g0 p).1) q1).trans_eq (congrArg _ q2)
    --> a : ∑ i ∈ cls s b, mom Φ i g ≤ ↑N * (4 * π * (R b ^ 2 * R b ^ 3 / 3 + 0 * R b ^ 4 / 4 + -1 * R b ^ 5 / 5))
    have c (i) : R b ^ 2 + δ ^ 2 * mom Φ i (fun p => 1 - bl (R b + δ) p) ≤ mom Φ i (fun p => ‖p‖ ^ 2) + mom Φ i g := by
      have i1 := (nn_int l2).const_mul (R b ^ 2)
      --> i1 : Integrable (fun x => R b ^ 2 * ‖Φ x‖ ^ 2) volume
      have i2 := ((out_bd (R b + δ)).int l2 i).const_mul (δ ^ 2)
      --> i2 : Integrable (fun x => δ ^ 2 * ((1 - bl (R b + δ) (x i)) * ‖Φ x‖ ^ 2)) volume
      have := integral_mono (i1.add i2) ((ki i).add (gb.int l2 i)) fun k => by
        --> k : Cfg N
        --> ⊢ ((fun x => R b ^ 2 * ‖Φ x‖ ^ 2) + fun x => δ ^ 2 * ((1 - bl (R b + δ) (x i)) * ‖Φ x‖ ^ 2)) k ≤ ((fun k => ‖k i‖ ^ 2 * ‖Φ k‖ ^ 2) + fun k => g (k i) * ‖Φ k‖ ^ 2) k
        simp only [Pi.add_apply, ← mul_assoc, ← add_mul]
        --> ⊢ (R b ^ 2 + δ ^ 2 * (1 - bl (R b + δ) (k i))) * ‖Φ k‖ ^ 2 ≤ (‖k i‖ ^ 2 + g (k i)) * ‖Φ k‖ ^ 2
        refine mul_le_mul_of_nonneg_right ?_ (by positivity)
        --> ⊢ R b ^ 2 + δ ^ 2 * (1 - bl (R b + δ) (k i)) ≤ ‖k i‖ ^ 2 + g (k i)
        simp only [g, bl]; /-> ⊢ R b ^ 2 + δ ^ 2 * (1 - if ‖k i‖ < R b + δ then 1 else 0) ≤ ‖k i‖ ^ 2 + (R b ^ 2 + 0 * ‖k i‖ + -1 * ‖k i‖ ^ 2) * if ‖k i‖ < R b then 1 else 0 -/ split_ifs <;> nlinarith
      --> this : ∫ (x : Cfg N), ((fun x => R b ^ 2 * ‖Φ x‖ ^ 2) + fun x => δ ^ 2 * ((1 - bl (R b + δ) (x i)) * ‖Φ x‖ ^ 2)) x ≤ ∫ (x : Cfg N), ((fun k => ‖k i‖ ^ 2 * ‖Φ k‖ ^ 2) + fun k => g (k i) * ‖Φ k‖ ^ 2) x
      rw [integral_add' i1 i2, integral_add' (ki i) (gb.int l2 i), integral_const_mul, integral_const_mul,
        ← nn, n1, mul_one] at this
      --> this : R b ^ 2 + δ ^ 2 * ∫ (a : Cfg N), (1 - bl (R b + δ) (a i)) * ‖Φ a‖ ^ 2 ≤ ∫ (a : Cfg N), ‖a i‖ ^ 2 * ‖Φ a‖ ^ 2 ∂volume + ∫ (a : Cfg N), g (a i) * ‖Φ a‖ ^ 2 ∂volume
      exact this
    have d := Finset.sum_le_sum (s := cls s b) fun i _ => c i
    --> d : ∑ i ∈ cls s b, (R b ^ 2 + δ ^ 2 * mom Φ i fun p => 1 - bl (R b + δ) p) ≤ ∑ i ∈ cls s b, ((mom Φ i fun p => ‖p‖ ^ 2) + mom Φ i g)
    rw [Finset.sum_add_distrib, Finset.sum_add_distrib, ← Finset.mul_sum, Finset.sum_const, nsmul_eq_mul] at d
    --> d : (↑(cls s b).card * R b ^ 2 + δ ^ 2 * ∑ i ∈ cls s b, mom Φ i fun p => 1 - bl (R b + δ) p) ≤ (∑ x ∈ cls s b, mom Φ x fun p => ‖p‖ ^ 2) + ∑ x ∈ cls s b, mom Φ x g
    have e := mul_le_mul_of_nonneg_right (abs_lt.1 (hs b)).1.le (sq_nonneg (R b))
    --> e : -1 * R b ^ 2 ≤ (↑(cls s b).card - vb (R b) * ↑N) * R b ^ 2
    have f := mul_le_mul_of_nonneg_right (add_le_add (add_le_add a d) e) (sq_nonneg π)
    --> f : (∑ i ∈ cls s b, mom Φ i g + (↑(cls s b).card * R b ^ 2 + δ ^ 2 * ∑ i ∈ cls s b, mom Φ i fun p => 1 - bl (R b + δ) p) + -1 * R b ^ 2) * π ^ 2 ≤ (↑N * (4 * π * (R b ^ 2 * R b ^ 3 / 3 + 0 * R b ^ 4 / 4 + -1 * R b ^ 5 / 5)) + ((∑ x ∈ cls s b, mom Φ x fun p => ‖p‖ ^ 2) + ∑ x ∈ cls s b, mom Φ x g) + (↑(cls s b).card - vb (R b) * ↑N) * R b ^ 2) * π ^ 2
    simp only [vb, X] at f ⊢; /-> f : … ≤ (… + (… + ∑ i ∈ cls s b, mom Φ i g) + (↑(cls s b).card - 4 * π / 3 * R b ^ 3 * ↑N) * R b ^ 2) * π ^ 2  ⊢ (… + 2 * π ^ 2 * δ ^ 2 * ∑ i ∈ cls s b, mom Φ i fun p => 1 - bl (R b + δ) p) ≤ … -/ linarith
  --> ⊢ ∫ (q : Space), (fun q => nn fun k => ∑ i, ann Φ (R (s i) + δ) i (k, q)) q ≤ (2 * ∑ b, vb (R b + δ)) * ∑ b, X b
  · refine (integral_prod_symm _ I).symm.trans_le ?_
    --> ⊢ ∫ (z : Cfg N × Space), ‖∑ i, ann Φ (R (s i) + δ) i z‖ ^ 2 ∂volume.prod volume ≤ (2 * ∑ b, vb (R b + δ)) * ∑ b, X b
    have a (b) := ann_bound l2 (an b) (R0 b)
    --> a : ∀ (b : Bool), (nn fun z => ∑ i ∈ cls s b, ann Φ (R b + δ) i z) ≤ (∑ i ∈ cls s b, mom Φ i fun p => 1 - bl (R b + δ) p) * vb (R b + δ)
    have c (b) := memLp_finsetSum (cls s b) fun i _ => ann_l2 l2 (R b + δ) i
    --> c : ∀ (b : Bool), MemLp (fun a => ∑ i ∈ cls s b, ann Φ (R b + δ) i a) 2 volume
    refine (nn_le (c true) (c false) (fun z => le_trans (le_of_eq (congrArg _ ?_)) (norm_add_le _ _)) one_pos).trans ?_
    --> z : Cfg N × Space
    --> ⊢ ∑ i, ann Φ (R (s i) + δ) i z = ∑ i ∈ cls s true, ann Φ (R true + δ) i z + ∑ i ∈ cls s false, ann Φ (R false + δ) i z
    · simp only [cls, Finset.sum_filter, ← Finset.sum_add_distrib]
      --> ⊢ ∑ i, ann Φ (R (s i) + δ) i z = ∑ x, ((if s x = true then ann Φ (R true + δ) x z else 0) + if s x = false then ann Φ (R false + δ) x z else 0)
      exact Finset.sum_congr rfl fun i _ => by cases s i <;> simp
    --> ⊢ (((1 + 1) * nn fun a => ∑ i ∈ cls s true, ann Φ (R true + δ) i a) + (1 + 1⁻¹) * nn fun a => ∑ i ∈ cls s false, ann Φ (R false + δ) i a) ≤ (2 * ∑ b, vb (R b + δ)) * ∑ b, X b
    · have v (b c) : 0 ≤ X c * vb (R b + δ) := mul_nonneg (X0 c) (by have := R0 b; unfold vb; /-> b c : Bool;  this : 0 ≤ R b + δ  ⊢ 0 ≤ 4 * π / 3 * (R b + δ) ^ 3 -/ positivity)
      simp only [Fintype.sum_bool, inv_one]
      --> ⊢ (… + (1 + 1) * …) ≤ 2 * (vb (R true + δ) + vb (R false + δ)) * (X true + X false)
      linarith [a true, a false, v true false, v false true]
  --> m : Measure Space;  η : ℝ;  hη : 0 < η;  q : Space
  --> ⊢ ↑N - 2 * ∑ b, X b - ↑N * ∑ b, ov (R b + δ) q ≤ (1 + η) * Sq m (fun x => ψ x ^ 2) q + (1 + η⁻¹) * (fun q => nn fun k => ∑ i, ann Φ (R (s i) + δ) i (k, q)) q
  · have a := fluct l2 n1 (fun i => R (s i) + δ) q (hat m q) hη
    --> a : ∑ i, ((1 - 2 * mom Φ i fun p => 1 - bl (R (s i) + δ) p) - mom Φ i fun p => bl (R (s i) + δ) p * bl (R (s i) + δ) (p + q)) ≤ ((1 + η) * nn fun k => ∑ i, Φ (k + Pi.single i q) - hat m q * Φ k) + (1 + η⁻¹) * nn fun k => ∑ i, ann Φ (R (s i) + δ) i (k, q)
    rw [fl, show nn (fun x : Cfg N => (∑ i, pw q (x i) - hat m q) * ψ x) = Sq m (fun x => ψ x ^ 2) q by
      simp [nn, Sq, mul_pow]] at a
    --> a : … ≤ (1 + η) * Sq m (fun x => ψ x ^ 2) q + …
    refine le_trans ?_ a
    --> ⊢ … ≤ ∑ i, ((1 - 2 * mom Φ i fun p => 1 - bl (R (s i) + δ) p) - mom Φ i fun p => bl (R (s i) + δ) p * bl (R (s i) + δ) (p + q))
    rw [Finset.sum_sub_distrib, Finset.sum_sub_distrib, ← Finset.mul_sum,
      sum_cls s fun b i => mom Φ i fun p => 1 - bl (R b + δ) p,
      sum_cls s fun b i => mom Φ i fun p => bl (R b + δ) p * bl (R b + δ) (p + q), Finset.mul_sum _ _ (N : ℝ)]
    --> ⊢ ↑N - 2 * ∑ b, X b - ∑ i, ↑N * ov (R i + δ) q ≤ (∑ x, 1 - 2 * ∑ b, ∑ i ∈ cls s b, mom Φ i fun p => 1 - bl (R b + δ) p) - ∑ b, ∑ i ∈ cls s b, mom Φ i fun p => bl (R b + δ) p * bl (R b + δ) (p + q)
    exact sub_le_sub (by simp [X]) (Finset.sum_le_sum fun b _ => pa b ((bl_bd _).mul ((bl_bd _).shift q))
      (fun _ => mul_nonneg (bl_nonneg _ _) (bl_nonneg _ _)) (ov_int _ _))

section
variable {P : Cfg N → ℝ} {m : Measure Space} [IsFiniteMeasure m]
lemma Dens.sq_ge (h : Dens P) (q : Space) : 0 ≤ Sq m P q :=
  integral_nonneg fun x => mul_nonneg (by positivity) (h.pos x)
lemma Dens.et_ge (h : Dens P) (h1 : ∫ x, P x = 1) (hm : Cap m 1) {t : ℝ} (ht : 0 < t) : -N ≤ Et m P t := by
  have := integral_mono ((Bd.const (-N)).gh ht) (((h.master h1 hm).1.sub (.const N)).gh ht) fun q =>
    mul_le_mul_of_nonneg_left (by simpa using h.sq_ge q) (gh_nonneg ht q)
  --> this : ∫ (x : Space), gh t x * -↑N ≤ ∫ (x : Space), gh t x * (Sq m P x - ↑N)
  rwa [integral_mul_const, gh_integral ht, one_mul] at this

/-- The bound from electrostatics alone. -/
lemma Dens.crude (h : Dens P) (h1 : ∫ x, P x = 1) (hm : Cap m 1) : -(N * 1.89) ≤ ∫ x, pot m cb x * P x := by
  obtain ⟨-, a, b, c⟩ := h.master h1 hm
  --> a : IntegrableOn (Et m P) (Set.Ioi 0) volume
  --> b : ∫ (x : Cfg N), pot m cb x * P x = ∫ (t : ℝ) in Set.Ioi 0, Et m P t
  --> c : ∀ (t : ℝ), 0 < t → -(↑N * (2 * 1 / t ^ 3)) ≤ Et m P t
  obtain ⟨d, e⟩ := tail_int (b := 1.25) (by norm_num) 1 2
  --> d : IntegrableOn (fun t => if t ≤ 1.25 then 1 else 2 / t ^ 3) (Set.Ioi 0) volume
  --> e : (∫ (t : ℝ) in Set.Ioi 0, if t ≤ 1.25 then 1 else 2 / t ^ 3) = 1.25 * 1 + 2 / (2 * 1.25 ^ 2)
  rw [b]
  --> ⊢ -(↑N * 1.89) ≤ ∫ (t : ℝ) in Set.Ioi 0, Et m P t
  refine le_trans ?_ (setIntegral_mono_on (d.const_mul (-N)) a measurableSet_Ioi fun t ht => ?_)
  --> ⊢ -(↑N * 1.89) ≤ ∫ (x : ℝ) in Set.Ioi 0, -↑N * if x ≤ 1.25 then 1 else 2 / x ^ 3
  · rw [integral_const_mul, e]; /-> ⊢ -(↑N * 1.89) ≤ -↑N * (1.25 * 1 + 2 / (2 * 1.25 ^ 2)) -/ norm_num
  --> t : ℝ;  ht : t ∈ Set.Ioi 0  ⊢ (-↑N * if t ≤ 1.25 then 1 else 2 / t ^ 3) ≤ Et m P t
  · split_ifs; /-> h✝ : t ≤ 1.25  ⊢ -↑N * 1 ≤ Et m P t -/ exacts [by simpa using h.et_ge h1 hm ht, by simpa using c t ht]

lemma Dens.sharp (h : Dens P) (h1 : ∫ x, P x = 1) (hm : Cap m 1) {O W : Space → ℝ} (ob : Bd O) (o0 : ∀ q, 0 ≤ O q)
    (oi : Integrable fun q => ck q * O q) (w0 : ∀ q, 0 ≤ W q) (wi : Integrable W) {a X : ℝ} (ha : 0 < a)
    (hX : X ≤ N * a ^ 2) (hW : ∫ q, W q ≤ N * a ^ 5)
    (H : ∀ q, N - 2 * X - N * O q ≤ (1 + a ^ 2) * Sq m P q + W q) :
    -(N * ((∫ q, ck q * O q) + 5 * a + a ^ 2)) ≤ ∫ x, pot m cb x * P x := by
  obtain ⟨sb, ei, b, c⟩ := h.master h1 hm
  --> sb : Bd (Sq m P);  ei : IntegrableOn (Et m P) (Set.Ioi 0) volume
  --> b : ∫ (x : Cfg N), pot m cb x * P x = ∫ (t : ℝ) in Set.Ioi 0, Et m P t
  --> c : ∀ (t : ℝ), 0 < t → -(↑N * (2 * 1 / t ^ 3)) ≤ Et m P t
  obtain ⟨d1, e1⟩ := tail_int ha 1 0
  --> d1 : IntegrableOn (fun t => if t ≤ a then 1 else 0 / t ^ 3) (Set.Ioi 0) volume
  --> e1 : (∫ (t : ℝ) in Set.Ioi 0, if t ≤ a then 1 else 0 / t ^ 3) = a * 1 + 0 / (2 * a ^ 2)
  obtain ⟨d2, e2⟩ := tail_int (inv_pos.2 ha) (4 * a ^ 2) 2
  --> d2 : IntegrableOn (fun t => if t ≤ a⁻¹ then 4 * a ^ 2 else 2 / t ^ 3) (Set.Ioi 0) volume
  --> e2 : (∫ (t : ℝ) in Set.Ioi 0, if t ≤ a⁻¹ then 4 * a ^ 2 else 2 / t ^ 3) = a⁻¹ * (4 * a ^ 2) + 2 / (2 * a⁻¹ ^ 2)
  obtain ⟨d3, e3⟩ := gh_fubini ob.1 oi
  --> d3 : IntegrableOn (fun t => ∫ (q : Space), gh t q * O q) (Set.Ioi 0) volume
  --> e3 : ∫ (t : ℝ) in Set.Ioi 0, ∫ (q : Space), gh t q * O q = ∫ (q : Space), ck q * O q
  have n0 : (0 : ℝ) ≤ N := N.cast_nonneg
  rw [b]
  --> ⊢ -(↑N * ((∫ (q : Space), ck q * O q) + 5 * a + a ^ 2)) ≤ ∫ (t : ℝ) in Set.Ioi 0, Et m P t
  refine le_trans (le_of_eq ?_) (setIntegral_mono_on (Integrable.const_mul ((d1.add d2).add d3) (-N)) ei measurableSet_Ioi
    fun t (ht : 0 < t) => ?_)
  --> ⊢ … = ∫ (x : ℝ) in Set.Ioi 0, -↑N * (((fun t => if t ≤ a then 1 else 0 / t ^ 3) + fun t => if t ≤ a⁻¹ then 4 * a ^ 2 else 2 / t ^ 3) + fun t => ∫ (q : Space), gh t q * O q) x
  · rw [integral_const_mul, integral_add' (d1.add d2) d3, integral_add' d1 d2, e1, e2, e3]; field_simp; /-> ⊢ -(↑N * a ^ 2 * … * 2) = -(↑N * (a ^ 3 * 2 + 0 + a ^ 3 * 2 * (4 + a) + (∫ (q : Space), ck q * O q) * a ^ 2 * 2)) -/ ring
  --> t : ℝ;  ht : 0 < t
  --> ⊢ -↑N * (((fun t => if t ≤ a then 1 else 0 / t ^ 3) + fun t => if t ≤ a⁻¹ then 4 * a ^ 2 else 2 / t ^ 3) + fun t => ∫ (q : Space), gh t q * O q) t ≤ Et m P t
  have p : 0 ≤ ∫ q, gh t q * O q := integral_nonneg fun q => mul_nonneg (gh_nonneg ht q) (o0 q)
  simp only [Pi.add_apply]
  --> ⊢ -↑N * (((if t ≤ a then 1 else 0 / t ^ 3) + …) + ∫ (q : Space), gh t q * O q) ≤ Et m P t
  by_cases t1 : t ≤ a
  --> t1 : t ≤ a
  · have : 0 ≤ if t ≤ a⁻¹ then 4 * a ^ 2 else 2 / t ^ 3 := by positivity
    rw [if_pos t1]; /-> ⊢ -↑N * ((1 + if t ≤ a⁻¹ then 4 * a ^ 2 else 2 / t ^ 3) + ∫ (q : Space), gh t q * O q) ≤ Et m P t -/ nlinarith [h.et_ge h1 hm ht]
  --> t1 : ¬t ≤ a
  rw [if_neg t1, zero_div]
  --> ⊢ -↑N * ((0 + if t ≤ a⁻¹ then 4 * a ^ 2 else 2 / t ^ 3) + ∫ (q : Space), gh t q * O q) ≤ Et m P t
  split_ifs; swap
  --> h✝ : ¬t ≤ a⁻¹  ⊢ -↑N * (0 + 2 / t ^ 3 + ∫ (q : Space), gh t q * O q) ≤ Et m P t
  · have := c t ht; rw [mul_one] at this; /-> this : -(↑N * (2 / t ^ 3)) ≤ Et m P t -/ nlinarith
  --> h✝ : t ≤ a⁻¹  ⊢ -↑N * (0 + 4 * a ^ 2 + ∫ (q : Space), gh t q * O q) ≤ Et m P t
  have i1 := (ob.gh ht).const_mul (-N)
  --> i1 : Integrable (fun x => -↑N * (gh t x * O x)) volume
  have i2 := (gh_int ht).const_mul (3 * N * a ^ 2)
  --> i2 : Integrable (fun x => 3 * ↑N * a ^ 2 * gh t x) volume
  have i3 := wi.const_mul (1 / a ^ 3)
  --> i3 : Integrable (fun x => 1 / a ^ 3 * W x) volume
  refine le_trans ?_ (integral_mono ((i1.sub i2).sub i3) ((sb.sub (.const N)).gh ht) fun q => ?_)
  --> ⊢ … ≤ ∫ (x : Space), (((fun x => -↑N * (gh t x * O x)) - fun x => 3 * ↑N * a ^ 2 * gh t x) - fun x => 1 / a ^ 3 * W x) x
  · rw [integral_sub' (i1.sub i2) i3, integral_sub' i1 i2]
    --> ⊢ … ≤ ((∫ (a : Space), -↑N * (gh t a * O a)) - ∫ (a_1 : Space), 3 * ↑N * a ^ 2 * gh t a_1) - ∫ (a_1 : Space), 1 / a ^ 3 * W a_1
    simp only [integral_const_mul, gh_integral ht]
    --> ⊢ … ≤ (-↑N * ∫ (q : Space), gh t q * O q) - 3 * ↑N * a ^ 2 * 1 - 1 / a ^ 3 * ∫ (a : Space), W a
    have : 1 / a ^ 3 * ∫ q, W q ≤ N * a ^ 2 := by
      rw [one_div, inv_mul_le_iff₀ (by positivity)]; /-> ⊢ ∫ (q : Space), W q ≤ a ^ 3 * (↑N * a ^ 2) -/ linarith
    linarith
  --> q : Space
  --> ⊢ (((fun x => -↑N * (gh t x * O x)) - fun x => 3 * ↑N * a ^ 2 * gh t x) - fun x => 1 / a ^ 3 * W x) q ≤ gh t q * (Sq m P q - ↑N)
  · have g1 : gh t q ≤ 1 / a ^ 3 := by unfold gh; gcongr; /-> ⊢ gs t⁻¹ q ≤ 1 -/ exacts [gs_le _ _, by linarith]
    have : -N * O q - 3 * N * a ^ 2 - W q ≤ Sq m P q - N := by
      rcases le_total (Sq m P q) N with k | k
      --> k : Sq m P q ≤ ↑N
      · nlinarith [H q, sq_nonneg a]
      --> k : ↑N ≤ Sq m P q
      · nlinarith [w0 q, o0 q, sq_nonneg a]
    simp only [Pi.sub_apply]
    --> ⊢ -↑N * (gh t q * O q) - 3 * ↑N * a ^ 2 * gh t q - 1 / a ^ 3 * W q ≤ gh t q * (Sq m P q - ↑N)
    linarith [mul_le_mul_of_nonneg_left this (gh_nonneg ht q), mul_le_mul_of_nonneg_left g1 (w0 q)]
end

lemma ov_bd (R : ℝ) : Bd (ov R) :=
  ⟨(Measurable.stronglyMeasurable (f := fun z : Space × Space => bl R z.2 * bl R (z.2 + z.1))
    (by fun_prop)).integral_prod_right'.measurable, ∫ p, bl R p, fun q => by
    --> ⊢ ‖ov R q‖ ≤ ∫ (p : Space), bl R p
    rw [norm_of_nonneg (ov_nonneg R q)]
    --> ⊢ ov R q ≤ ∫ (p : Space), bl R p
    exact integral_mono (ov_int R q) (bl_int R) fun p => mul_le_of_le_one_right (bl_nonneg _ _) (bl_le _ _)⟩

lemma small_pos {f : ℝ → ℝ} (hf : Continuous f) {c : ℝ} (h : f 0 < c) : ∃ a, 0 < a ∧ f a < c :=
  (hf.continuousAt.eventually_lt continuousAt_const h).exists_gt

lemma large_n (C : ℝ) {e : ℝ} (he : 0 < e) : ∀ᶠ n : ℕ in atTop, C ≤ (n ^ 3 : ℕ) * e :=
  ((tendsto_natCast_atTop_atTop.comp (tendsto_pow_atTop three_ne_zero)).atTop_mul_const he).eventually_ge_atTop C

theorem lower_crude (h : share ∈ Set.Icc 0 1) {b : ℝ} (hb : b * kap < -1.89) : Claim b := by
  refine claim_of h one_pos fun l ⟨l0, _⟩ => ?_
  --> l : ℝ;  x✝ : l ∈ Set.Ioo 0 1;  l0 : 0 < l;  right✝ : l < 1
  --> ⊢ ∀ᶠ (n : ℕ) in atTop, ∀ (ψ : Cfg (n ^ 3) → ℝ), Wave (sp (n ^ 3) ⌊share * ↑(n ^ 3)⌋₊) (↑n) ψ → ∫ (x : Cfg (n ^ 3)), ψ x ^ 2 = 1 → ↑(n ^ 3) * (e0 (rad share) + l * (b * kap)) ≤ kinetic ψ + l * ∫ (x : Cfg (n ^ 3)), pot (bk 1 ↑n) cb x * ψ x ^ 2
  filter_upwards [large_n (2 * π ^ 2 * ∑ b, rad share b ^ 2) (mul_pos l0 (sub_pos.2 hb))] with n hn ψ w h1
  --> n : ℕ;  hn : 2 * π ^ 2 * ∑ b, rad share b ^ 2 ≤ ↑(n ^ 3) * (l * (-1.89 - b * kap))
  --> ψ : Cfg (n ^ 3) → ℝ;  w : Wave (sp (n ^ 3) ⌊share * ↑(n ^ 3)⌋₊) (↑n) ψ
  --> h1 : ∫ (x : Cfg (n ^ 3)), ψ x ^ 2 = 1
  obtain ⟨X, X0, k, -⟩ := w.bounds h1 (by rw [cube_vol n.cast_nonneg, Nat.cast_pow]) (rad_nonneg h) (cls_card h _) one_pos
  --> X : ℝ;  X0 : 0 ≤ X
  --> k : ↑(n ^ 3) * e0 (rad share) - 2 * π ^ 2 * ∑ b, rad share b ^ 2 + 2 * π ^ 2 * 1 ^ 2 * X ≤ kinetic ψ
  have := mul_le_mul_of_nonneg_left (w.dens.crude h1 (m := bk 1 n) (by simpa using bk_cap one_pos n)) l0.le
  --> this : l * -(↑(n ^ 3) * 1.89) ≤ l * ∫ (x : Cfg (n ^ 3)), pot (bk 1 ↑n) cb x * ψ x ^ 2
  linarith [mul_nonneg X0 (sq_nonneg π)]

theorem lower (h : share ∈ Set.Icc 0 1) {b : ℝ} (hb : b < -dirac share) : Claim b := by
  have hR := rad_nonneg h
  --> hR : ∀ (b : Bool), 0 ≤ rad share b
  obtain ⟨a, ha, a1⟩ := small_pos (f := fun a => x0 (fun b => rad share b + a) + 5 * a + a ^ 2 + a) (c := -b * kap)
    (by unfold x0; fun_prop) (by simpa using (div_lt_iff₀ kap_pos).1 (lt_neg.1 hb))
  --> a : ℝ;  ha : 0 < a;  a1 : (x0 fun b => rad share b + a) + 5 * a + a ^ 2 + a < -b * kap
  have R0 (b) : 0 ≤ rad share b + a := add_nonneg (hR b) ha.le
  have C0 : 0 ≤ 2 * ∑ b, vb (rad share b + a) := by
    have := R0 true; have := R0 false; simp only [vb, Fintype.sum_bool]; /-> this✝ : 0 ≤ rad share true + a;  this : 0 ≤ rad share false + a  ⊢ 0 ≤ 2 * (4 * π / 3 * (rad share true + a) ^ 3 + 4 * π / 3 * (rad share false + a) ^ 3) -/ positivity
  have x1 : 0 ≤ x0 (fun b => rad share b + a) + 5 * a + a ^ 2 := by unfold x0; /-> ⊢ 0 ≤ ∑ b, 2 * π * (fun b => rad share b + a) b ^ 4 + 5 * a + a ^ 2 -/ positivity
  obtain ⟨ξ, hξ, ξ1⟩ := small_pos (c := a ^ 5)
    (f := fun ξ => max (ξ * a ^ 3) ((1 + (a ^ 2)⁻¹) * ((2 * ∑ b, vb (rad share b + a)) * ξ)))
    (by fun_prop) (by simp; /-> ⊢ 0 < a ^ 5 -/ positivity)
  --> ξ : ℝ;  hξ : 0 < ξ
  --> ξ1 : max (ξ * a ^ 3) ((1 + (a ^ 2)⁻¹) * ((2 * ∑ b, vb (rad share b + a)) * ξ)) < a ^ 5
  obtain ⟨ξ1, ξ2⟩ := max_lt_iff.1 ξ1
  --> ξ1 : ξ * a ^ 3 < a ^ 5;  ξ2 : (1 + (a ^ 2)⁻¹) * ((2 * ∑ b, vb (rad share b + a)) * ξ) < a ^ 5
  replace ξ1 : ξ ≤ a ^ 2 := le_of_mul_le_mul_right (by linarith) (pow_pos ha 3)
  refine claim_of h (l0 := π ^ 2 * a ^ 2 * ξ) (by positivity) fun l ⟨l0, l1⟩ => ?_
  --> l : ℝ;  x✝ : l ∈ Set.Ioo 0 (π ^ 2 * a ^ 2 * ξ);  l0 : 0 < l;  l1 : l < π ^ 2 * a ^ 2 * ξ
  --> ⊢ ∀ᶠ (n : ℕ) in atTop, ∀ (ψ : Cfg (n ^ 3) → ℝ), Wave (sp (n ^ 3) ⌊share * ↑(n ^ 3)⌋₊) (↑n) ψ → ∫ (x : Cfg (n ^ 3)), ψ x ^ 2 = 1 → ↑(n ^ 3) * (e0 (rad share) + l * (b * kap)) ≤ kinetic ψ + l * ∫ (x : Cfg (n ^ 3)), pot (bk 1 ↑n) cb x * ψ x ^ 2
  filter_upwards [large_n (2 * π ^ 2 * ∑ b, rad share b ^ 2) (mul_pos l0 ha)] with n hn ψ w h1
  --> n : ℕ;  hn : 2 * π ^ 2 * ∑ b, rad share b ^ 2 ≤ ↑(n ^ 3) * (l * a);  ψ : Cfg (n ^ 3) → ℝ
  --> w : Wave (sp (n ^ 3) ⌊share * ↑(n ^ 3)⌋₊) (↑n) ψ;  h1 : ∫ (x : Cfg (n ^ 3)), ψ x ^ 2 = 1
  obtain ⟨X, X0, k, W, w0, wi, wb, H⟩ :=
    w.bounds h1 (by rw [cube_vol n.cast_nonneg, Nat.cast_pow]) hR (cls_card h _) ha
  --> X : ℝ;  X0 : 0 ≤ X
  --> k : ↑(n ^ 3) * e0 (rad share) - 2 * π ^ 2 * ∑ b, rad share b ^ 2 + 2 * π ^ 2 * a ^ 2 * X ≤ kinetic ψ
  --> W : Space → ℝ;  w0 : ∀ (q : Space), 0 ≤ W q;  wi : Integrable W volume
  --> wb : ∫ (q : Space), W q ≤ (2 * ∑ b, vb (rad share b + a)) * X
  --> H : ∀ (m : Measure Space) (η : ℝ), 0 < η → ∀ (q : Space), ↑(n ^ 3) - 2 * X - ↑(n ^ 3) * ∑ b, ov (rad share b + a) q ≤ (1 + η) * Sq m (fun x => ψ x ^ 2) q + (1 + η⁻¹) * W q
  have hm : Cap (bk 1 n) 1 := by simpa using bk_cap one_pos n
  have n0 : (0 : ℝ) ≤ (n ^ 3 : ℕ) := Nat.cast_nonneg _
  have nl := mul_nonneg n0 l0.le
  --> nl : 0 ≤ ↑(n ^ 3) * l
  have a2 := mul_le_mul_of_nonneg_left a1.le nl
  --> a2 : ↑(n ^ 3) * l * ((x0 fun b => rad share b + a) + 5 * a + a ^ 2 + a) ≤ ↑(n ^ 3) * l * (-b * kap)
  rcases le_total X ((n ^ 3 : ℕ) * ξ) with hX | hX
  --> hX : X ≤ ↑(n ^ 3) * ξ
  · have I (b) (_ : b ∈ Finset.univ) := (dirac_int (R0 b)).1
    --> I : ∀ b ∈ Finset.univ, Integrable (fun q => ck q * ov (rad share b + a) q) volume
    have := w.dens.sharp h1 hm (O := fun q => ∑ b, ov (rad share b + a) q)
      (by simpa using (ov_bd _).sub ((Bd.const 0).sub (ov_bd _)))
      (fun q => Finset.sum_nonneg fun _ _ => ov_nonneg _ _)
      (by simpa only [Finset.mul_sum] using integrable_finsetSum _ I)
      (fun q => mul_nonneg (by positivity) (w0 q)) (wi.const_mul (1 + (a ^ 2)⁻¹)) ha (hX.trans (by gcongr))
      (by rw [integral_const_mul]; grw [wb, hX, ← ξ2]; exact le_of_eq (by ring)) (H _ _ (by positivity))
    --> this : -(↑(n ^ 3) * ((∫ (q : Space), ck q * ∑ b, ov (rad share b + a) q) + 5 * a + a ^ 2)) ≤ ∫ (x : Cfg (n ^ 3)), pot (bk 1 ↑n) cb x * ψ x ^ 2
    simp only [Finset.mul_sum, integral_finsetSum _ I, (dirac_int (R0 _)).2] at this
    --> this : -(↑(n ^ 3) * (∑ x, 2 * π * (rad share x + a) ^ 4 + 5 * a + a ^ 2)) ≤ …
    have := mul_le_mul_of_nonneg_left this l0.le
    --> this : l * -(↑(n ^ 3) * (∑ x, 2 * π * (rad share x + a) ^ 4 + 5 * a + a ^ 2)) ≤ l * ∫ (x : Cfg (n ^ 3)), pot (bk 1 ↑n) cb x * ψ x ^ 2
    have p : 0 ≤ 2 * π ^ 2 * a ^ 2 * X := by positivity
    simp only [x0] at a2; /-> a2 : ↑(n ^ 3) * l * (∑ x, 2 * π * (rad share x + a) ^ 4 + 5 * a + a ^ 2 + a) ≤ ↑(n ^ 3) * l * (-b * kap) -/ linarith
  --> hX : ↑(n ^ 3) * ξ ≤ X
  · have := mul_le_mul_of_nonneg_left (w.dens.crude h1 hm) l0.le
    --> this : l * -(↑(n ^ 3) * 1.89) ≤ l * ∫ (x : Cfg (n ^ 3)), pot (bk 1 ↑n) cb x * ψ x ^ 2
    have p := mul_le_mul_of_nonneg_left hX (show 0 ≤ π ^ 2 * a ^ 2 by positivity)
    --> p : π ^ 2 * a ^ 2 * (↑(n ^ 3) * ξ) ≤ π ^ 2 * a ^ 2 * X
    linarith [mul_le_mul_of_nonneg_left l1.le n0, mul_nonneg nl x1]

end EG
end

/-! Slater determinants with spin. -/
noncomputable section
open MeasureTheory Real Filter Topology Function ComplexConjugate
namespace EG
variable {N : ℕ} {s : Fin N → Bool} {c : Equiv.Perm (Fin N) → ℝ} {φ φ' : Fin N → Space → ℂ}

structure Coef (s : Fin N → Bool) (c : Equiv.Perm (Fin N) → ℝ) : Prop where
  one : ∑ σ, c σ ^ 2 = 1
  anti : ∀ σ i j, i ≠ j → s i = s j → c (σ * Equiv.swap i j) = -c σ
  spin : ∀ σ, c σ ≠ 0 → ∀ i, s (σ i) = s i

lemma exists_coef (s : Fin N → Bool) : ∃ c, Coef s c := by
  let c (σ : Equiv.Perm (Fin N)) : ℝ := if ∀ i, s (σ i) = s i then ((Equiv.Perm.sign σ : ℤ) : ℝ) else 0
  have z : 0 < ∑ σ, c σ ^ 2 := Finset.sum_pos' (fun _ _ => sq_nonneg _) ⟨1, by simp [c]⟩
  refine ⟨fun σ => c σ / √(∑ σ, c σ ^ 2), ?_, fun σ i j h e => ?_, fun σ h => ?_⟩
  --> ⊢ ∑ σ, (c σ / √(∑ σ, c σ ^ 2)) ^ 2 = 1
  · simp only [div_pow, ← Finset.sum_div, sq_sqrt z.le, div_self z.ne']
  --> σ : Equiv.Perm (Fin N);  i j : Fin N;  h : i ≠ j;  e : s i = s j
  --> ⊢ c (σ * Equiv.swap i j) / √(∑ σ, c σ ^ 2) = -(c σ / √(∑ σ, c σ ^ 2))
  · have : (∀ l, s ((σ * Equiv.swap i j) l) = s l) ↔ ∀ l, s (σ l) = s l :=
      (Equiv.swap i j).forall_congr fun l => by rw [Equiv.apply_swap_eq_self e]; /-> l : Fin N  ⊢ s ((σ * Equiv.swap i j) l) = s l ↔ s (σ ((Equiv.swap i j) l)) = s l -/ rfl
    rw [← neg_div]; congr 1
    --> ⊢ c (σ * Equiv.swap i j) = -c σ
    simp only [c, this]; /-> ⊢ (if ∀ (l : Fin N), s (σ l) = s l then ↑↑(Equiv.Perm.sign (σ * Equiv.swap i j)) else 0) = -if ∀ (i : Fin N), s (σ i) = s i then ↑↑(Equiv.Perm.sign σ) else 0 -/ split_ifs <;> simp [h]
  --> σ : Equiv.Perm (Fin N);  h : c σ / √(∑ σ, c σ ^ 2) ≠ 0  ⊢ ∀ (i : Fin N), s (σ i) = s i
  · by_contra k; /-> k : ¬∀ (i : Fin N), s (σ i) = s i  ⊢ False -/ exact h (by simp only [c, if_neg k, zero_div])

def SD (c : Equiv.Perm (Fin N) → ℝ) (A : Fin N → Fin N → Space → ℂ) (x : Cfg N) : ℂ :=
  ∑ σ, c σ * ∏ l, A l (σ l) (x l)
def SD1 (c : Equiv.Perm (Fin N) → ℝ) (φ φ' : Fin N → Space → ℂ) (i : Fin N) : Cfg N → ℂ :=
  SD c fun l => if l = i then φ' else φ

lemma ip_SD {A B : Fin N → Fin N → Space → ℂ} (hA : ∀ l a, MemLp (A l a) 2) (hB : ∀ l a, MemLp (B l a) 2) :
    ip (SD c A) (SD c B) = ∑ σ, ∑ τ, c σ * c τ * ∏ l, ip (A l (σ l)) (B l (τ l)) := by
  have I (σ τ : Equiv.Perm (Fin N)) : Integrable fun x : Cfg N =>
      (c σ * c τ : ℂ) * ∏ l, conj (A l (σ l) (x l)) * B l (τ l) (x l) :=
    (Integrable.fintype_prod fun l => ip_int (hA l (σ l)) (hB l (τ l))).const_mul _
  simp only [ip, ← integral_fintype_prod_volume_eq_prod (E := fun _ : Fin N => Space), ← integral_const_mul,
    ← integral_finsetSum _ fun τ _ => I _ τ]
  --> ⊢ ∫ (x : Cfg N), (starRingEnd ℂ) (SD c A x) * SD c B x = ∑ x, ∫ (a : Cfg N), ∑ i, ↑(c x) * ↑(c i) * ∏ l, (starRingEnd ℂ) (A l (x l) (a l)) * B l (i l) (a l)
  rw [← integral_finsetSum _ fun σ _ => integrable_finsetSum _ fun τ _ => I σ τ]
  --> ⊢ … = ∫ (a : Cfg N), ∑ i, ∑ i_1, ↑(c i) * ↑(c i_1) * ∏ l, (starRingEnd ℂ) (A l (i l) (a l)) * B l (i_1 l) (a l)
  congr 1; funext x
  --> x : Cfg N
  --> ⊢ … = ∑ i, ∑ i_1, ↑(c i) * ↑(c i_1) * ∏ l, (starRingEnd ℂ) (A l (i l) (x l)) * B l (i_1 l) (x l)
  simp only [SD, map_sum, Finset.sum_mul_sum, map_mul, map_prod, Complex.conj_ofReal, Finset.prod_mul_distrib]
  --> ⊢ ∑ i, ∑ j, (↑(c i) * ∏ x_1, (starRingEnd ℂ) (A x_1 (i x_1) (x x_1))) * (↑(c j) * ∏ l, B l (j l) (x l)) = ∑ x_1, ∑ x_2, ↑(c x_1) * ↑(c x_2) * ((∏ x_3, (starRingEnd ℂ) (A x_3 (x_1 x_3) (x x_3))) * ∏ x_3, B x_3 (x_2 x_3) (x x_3))
  exact Finset.sum_congr rfl fun _ _ => Finset.sum_congr rfl fun _ _ => by ring

lemma SD_l2 {A : Fin N → Fin N → Space → ℂ} (hA : ∀ l a, MemLp (A l a) 2) : MemLp (SD c A) 2 := by
  refine memLp_finsetSum _ fun σ _ => MemLp.const_mul ((memLp_two_iff_integrable_sq_norm ?_).2 ?_) _
  --> σ : Equiv.Perm (Fin N);  x✝ : σ ∈ Finset.univ
  --> ⊢ AEStronglyMeasurable (fun a => ∏ l, A l (σ l) (a l)) volume
  · exact Finset.aestronglyMeasurable_fun_prod _ fun l _ =>
      (hA l (σ l)).1.comp_quasiMeasurePreserving (Measure.quasiMeasurePreserving_eval (fun _ => volume) l)
  --> σ : Equiv.Perm (Fin N);  x✝ : σ ∈ Finset.univ
  --> ⊢ Integrable (fun x => ‖∏ l, A l (σ l) (x l)‖ ^ 2) volume
  · simp only [norm_prod, ← Finset.prod_pow]
    --> ⊢ Integrable (fun x => ∏ x_1, ‖A x_1 (σ x_1) (x x_1)‖ ^ 2) volume
    exact Integrable.fintype_prod fun l => nn_int (hA l (σ l))

lemma perm_one {σ τ : Equiv.Perm (Fin N)} (i : Fin N) (h : τ ≠ σ) : ∃ l, l ≠ i ∧ σ l ≠ τ l := by
  contrapose! h
  --> h : ∀ (l : Fin N), l ≠ i → σ l = τ l  ⊢ τ = σ
  refine Equiv.ext fun l => ?_
  --> l : Fin N  ⊢ τ l = σ l
  obtain ⟨m, e⟩ := σ.surjective (τ l)
  --> m : Fin N;  e : σ m = τ l
  have := τ.injective
  --> this : Injective ⇑τ
  by_cases a : l = i
  --> a : l = i
  · by_cases b : m = i
    --> b : m = i
    · rw [← e, a, b]
    --> b : ¬m = i
    · exact absurd ((this ((h m b).symm.trans e)).trans a) b
  --> a : ¬l = i
  · exact (h l a).symm

structure Orb (s : Fin N → Bool) (φ : Fin N → Space → ℂ) : Prop where
  test : ∀ a, Test (φ a)
  orth : ∀ a b, s a = s b → ip (φ a) (φ b) = if a = b then 1 else 0
lemma Orb.l2 (o : Orb s φ) (a : Fin N) : MemLp (φ a) 2 :=
  (o.test a).1.continuous.memLp_of_hasCompactSupport (o.test a).2
lemma Orb.l2' (o : Orb s φ) (h : ∀ a, MemLp (φ' a) 2) (i l a : Fin N) : MemLp ((if l = i then φ' else φ) a) 2 := by
  split_ifs; /-> h✝ : l = i  ⊢ MemLp (φ' a) 2 volume -/ exacts [h a, o.l2 a]
lemma Orb.zero (o : Orb s φ) (hc : Coef s c) {σ τ : Equiv.Perm (Fin N)} {F : Fin N → ℂ} {l : Fin N} (h : σ l ≠ τ l)
    (e : F l = ip (φ (σ l)) (φ (τ l))) : c σ * c τ * ∏ l, F l = 0 := by
  by_cases a : c σ = 0; /-> a : c σ = 0 -/ · simp [a]
  --> a : ¬c σ = 0
  by_cases b : c τ = 0; /-> b : c τ = 0 -/ · simp [b]
  --> b : ¬c τ = 0
  rw [Finset.prod_eq_zero (Finset.mem_univ l), mul_zero]
  --> ⊢ F l = 0
  rw [e, o.orth _ _ (by rw [hc.spin _ a, hc.spin _ b]), if_neg h]

lemma Orb.norm (o : Orb s φ) (hc : Coef s c) : nn (SD c fun _ => φ) = 1 := by
  apply Complex.ofReal_injective
  --> ⊢ ↑(nn (SD c fun x => φ)) = ↑1
  rw [← ip_self, ip_SD (fun _ => o.l2) (fun _ => o.l2), ← hc.one]; push_cast
  --> ⊢ ∑ σ, ∑ τ, ↑(c σ) * ↑(c τ) * ∏ l, ip (φ (σ l)) (φ (τ l)) = ∑ x, ↑(c x) ^ 2
  refine Finset.sum_congr rfl fun σ _ => ?_
  --> σ : Equiv.Perm (Fin N);  x✝ : σ ∈ Finset.univ
  --> ⊢ ∑ τ, ↑(c σ) * ↑(c τ) * ∏ l, ip (φ (σ l)) (φ (τ l)) = ↑(c σ) ^ 2
  rw [Fintype.sum_eq_single σ]
  --> ⊢ ↑(c σ) * ↑(c σ) * ∏ l, ip (φ (σ l)) (φ (σ l)) = ↑(c σ) ^ 2
  · simp [o.orth _ _ rfl, sq]
  --> ⊢ ∀ (x : Equiv.Perm (Fin N)), x ≠ σ → ↑(c σ) * ↑(c x) * ∏ l, ip (φ (σ l)) (φ (x l)) = 0
  · intro τ h
    --> τ : Equiv.Perm (Fin N);  h : τ ≠ σ  ⊢ ↑(c σ) * ↑(c τ) * ∏ l, ip (φ (σ l)) (φ (τ l)) = 0
    obtain ⟨l, h⟩ := DFunLike.ne_iff.1 h.symm
    --> l : Fin N;  h : σ l ≠ τ l
    exact o.zero hc h rfl

lemma Orb.one (o : Orb s φ) (hc : Coef s c) (h : ∀ a, MemLp (φ' a) 2) :
    ∑ i, nn (SD1 c φ φ' i) = ∑ a, nn (φ' a) := by
  have e (i) : nn (SD1 c φ φ' i) = ∑ σ, c σ ^ 2 * nn (φ' (σ i)) := by
    apply Complex.ofReal_injective
    --> ⊢ ↑(nn (SD1 c φ φ' i)) = ↑(∑ σ, c σ ^ 2 * nn (φ' (σ i)))
    rw [← ip_self, SD1, ip_SD (o.l2' h i) (o.l2' h i)]; push_cast
    --> ⊢ ∑ σ, ∑ τ, ↑(c σ) * ↑(c τ) * ∏ l, ip ((if l = i then φ' else φ) (σ l)) ((if l = i then φ' else φ) (τ l)) = ∑ x, ↑(c x) ^ 2 * ↑(nn (φ' (x i)))
    refine Finset.sum_congr rfl fun σ _ => ?_
    --> σ : Equiv.Perm (Fin N);  x✝ : σ ∈ Finset.univ  ⊢ … = ↑(c σ) ^ 2 * ↑(nn (φ' (σ i)))
    rw [Fintype.sum_eq_single σ, Fintype.prod_eq_single i]
    --> ⊢ ↑(c σ) * ↑(c σ) * ip ((if i = i then φ' else φ) (σ i)) ((if i = i then φ' else φ) (σ i)) = ↑(c σ) ^ 2 * ↑(nn (φ' (σ i)))
    · simp [ip_self, sq]
    --> ⊢ ∀ (x : Fin N), x ≠ i → ip ((if x = i then φ' else φ) (σ x)) ((if x = i then φ' else φ) (σ x)) = 1
    · intro l h; /-> l : Fin N;  h : l ≠ i  ⊢ ip ((if l = i then φ' else φ) (σ l)) ((if l = i then φ' else φ) (σ l)) = 1 -/ simp [h, o.orth _ _ rfl]
    --> ⊢ ∀ (x : Equiv.Perm (Fin N)), x ≠ σ → ↑(c σ) * ↑(c x) * ∏ l, ip ((if l = i then φ' else φ) (σ l)) ((if l = i then φ' else φ) (x l)) = 0
    · intro τ h
      --> τ : Equiv.Perm (Fin N);  h : τ ≠ σ
      --> ⊢ ↑(c σ) * ↑(c τ) * ∏ l, ip ((if l = i then φ' else φ) (σ l)) ((if l = i then φ' else φ) (τ l)) = 0
      obtain ⟨l, a, h⟩ := perm_one i h
      --> l : Fin N;  a : l ≠ i;  h : σ l ≠ τ l
      exact o.zero hc h (by simp [a])
  simp only [e]; rw [Finset.sum_comm]
  --> ⊢ ∑ y, ∑ x, c y ^ 2 * nn (φ' (y x)) = ∑ a, nn (φ' a)
  simp only [← Finset.mul_sum, Equiv.sum_comp _ fun a => nn (φ' a), ← Finset.sum_mul, hc.one, one_mul]

lemma Orb.two (o : Orb s φ) (hc : Coef s c) (h : ∀ a, MemLp (φ' a) 2) :
    nn (fun x => ∑ i, SD1 c φ φ' i x) = ∑ a, nn (φ' a) + (‖∑ a, ip (φ a) (φ' a)‖ ^ 2 -
      ∑ a, ∑ b, if s b = s a then ‖ip (φ b) (φ' a)‖ ^ 2 else 0) := by
  let M (a b) : ℂ := conj (ip (φ a) (φ' a)) * ip (φ b) (φ' b) - (if s b = s a then ‖ip (φ b) (φ' a)‖ ^ 2 else 0 : ℝ)
  have e (i j) : ip (SD1 c φ φ' i) (SD1 c φ φ' j) =
      (if i = j then nn (SD1 c φ φ' i) else 0 : ℝ) + ∑ σ, (c σ ^ 2 : ℝ) * M (σ i) (σ j) := by
    by_cases hij : i = j
    --> hij : i = j
    · simp [hij, M, ip_self, Complex.conj_mul']
    --> hij : ¬i = j
    rw [if_neg hij, Complex.ofReal_zero, zero_add, SD1, SD1, ip_SD (o.l2' h i) (o.l2' h j)]
    --> ⊢ ∑ σ, ∑ τ, ↑(c σ) * ↑(c τ) * ∏ l, ip ((if l = i then φ' else φ) (σ l)) ((if l = j then φ' else φ) (τ l)) = ∑ σ, ↑(c σ ^ 2) * M (σ i) (σ j)
    refine Finset.sum_congr rfl fun σ _ => ?_
    --> σ : Equiv.Perm (Fin N);  x✝ : σ ∈ Finset.univ  ⊢ … = ↑(c σ ^ 2) * M (σ i) (σ j)
    rw [Fintype.sum_eq_add σ (σ * Equiv.swap i j) (by simpa using hij), Fintype.prod_eq_mul i j hij,
      Fintype.prod_eq_mul i j hij]
    --> ⊢ ↑(c σ) * ↑(c σ) * (ip ((if i = i then φ' else φ) (σ i)) ((if i = j then φ' else φ) (σ i)) * ip ((if j = i then φ' else φ) (σ j)) ((if j = j then φ' else φ) (σ j))) + ↑(c σ) * ↑(c (σ * Equiv.swap i j)) * (ip ((if i = i then φ' else φ) (σ i)) ((if i = j then φ' else φ) ((σ * Equiv.swap i j) i)) * ip ((if j = i then φ' else φ) (σ j)) ((if j = j then φ' else φ) ((σ * Equiv.swap i j) j))) = ↑(c σ ^ 2) * M (σ i) (σ j)
    · have : (c σ * c (σ * Equiv.swap i j) : ℂ) = if s (σ j) = s (σ i) then -(c σ : ℂ) ^ 2 else 0 := by
        by_cases a : c σ = 0; · simp [a]
        --> a : ¬c σ = 0
        simp only [hc.spin _ a]; split_ifs with b
        --> b : s j = s i  ⊢ ↑(c σ) * ↑(c (σ * Equiv.swap i j)) = -↑(c σ) ^ 2
        · simp [hc.anti σ i j hij b.symm, sq]
        --> b : ¬s j = s i  ⊢ ↑(c σ) * ↑(c (σ * Equiv.swap i j)) = 0
        · by_contra k
          --> k : ¬↑(c σ) * ↑(c (σ * Equiv.swap i j)) = 0  ⊢ False
          exact b (by simpa [hc.spin _ a] using hc.spin (σ * Equiv.swap i j) (by simpa using right_ne_zero_of_mul k) i)
      rw [this]
      --> ⊢ … + (if s (σ j) = s (σ i) then -↑(c σ) ^ 2 else 0) * … = ↑(c σ ^ 2) * M (σ i) (σ j)
      simp only [M]; split_ifs <;> simp_all [ip_symm (φ' _), ← Complex.conj_mul']
      --> this : ↑(c σ) * ↑(c (σ * Equiv.swap i j)) = -↑(c σ) ^ 2;  h✝¹ : ¬j = i;  h✝ : s (σ j) = s (σ i)
      --> ⊢ ↑(c σ) * ↑(c σ) * ((starRingEnd ℂ) (ip (φ (σ i)) (φ' (σ i))) * ip (φ (σ j)) (φ' (σ j))) + -(↑(c σ) ^ 2 * ((starRingEnd ℂ) (ip (φ (σ j)) (φ' (σ i))) * ip (φ (σ j)) (φ' (σ i)))) = ↑(c σ) ^ 2 * ((starRingEnd ℂ) (ip (φ (σ i)) (φ' (σ i))) * ip (φ (σ j)) (φ' (σ j)) - (starRingEnd ℂ) (ip (φ (σ j)) (φ' (σ i))) * ip (φ (σ j)) (φ' (σ i)))
      · ring
      --> this : c σ = 0 ∨ c (σ * Equiv.swap i j) = 0;  h✝¹ : ¬j = i;  h✝ : ¬s (σ j) = s (σ i)
      --> ⊢ ↑(c σ) * ↑(c σ) = ↑(c σ) ^ 2 ∨ ip (φ (σ i)) (φ' (σ i)) = 0 ∨ ip (φ (σ j)) (φ' (σ j)) = 0
      · simp [sq]
    --> ⊢ ∀ (x : Fin N), x ≠ i ∧ x ≠ j → ip ((if x = i then φ' else φ) (σ x)) ((if x = j then φ' else φ) ((σ * Equiv.swap i j) x)) = 1
    · intro l ⟨a, b⟩; /-> l : Fin N;  a : l ≠ i;  b : l ≠ j  ⊢ ip ((if l = i then φ' else φ) (σ l)) ((if l = j then φ' else φ) ((σ * Equiv.swap i j) l)) = 1 -/ simp [a, b, Equiv.swap_apply_of_ne_of_ne a b, o.orth _ _ rfl]
    --> ⊢ ∀ (x : Fin N), x ≠ i ∧ x ≠ j → ip ((if x = i then φ' else φ) (σ x)) ((if x = j then φ' else φ) (σ x)) = 1
    · intro l ⟨a, b⟩; /-> l : Fin N;  a : l ≠ i;  b : l ≠ j  ⊢ ip ((if l = i then φ' else φ) (σ l)) ((if l = j then φ' else φ) (σ l)) = 1 -/ simp [a, b, o.orth _ _ rfl]
    --> ⊢ ∀ (x : Equiv.Perm (Fin N)), x ≠ σ ∧ x ≠ σ * Equiv.swap i j → ↑(c σ) * ↑(c x) * ∏ l, ip ((if l = i then φ' else φ) (σ l)) ((if l = j then φ' else φ) (x l)) = 0
    · intro τ ⟨a, b⟩
      --> τ : Equiv.Perm (Fin N);  a : τ ≠ σ;  b : τ ≠ σ * Equiv.swap i j
      --> ⊢ ↑(c σ) * ↑(c τ) * ∏ l, ip ((if l = i then φ' else φ) (σ l)) ((if l = j then φ' else φ) (τ l)) = 0
      obtain ⟨l, a, b, h⟩ : ∃ l, l ≠ i ∧ l ≠ j ∧ σ l ≠ τ l := by
        obtain ⟨l, l1, l2⟩ := perm_one j a
        --> l : Fin N;  l1 : l ≠ j;  l2 : σ l ≠ τ l
        obtain ⟨k, k1, k2⟩ := perm_one j b
        --> k : Fin N;  k1 : k ≠ j;  k2 : (σ * Equiv.swap i j) k ≠ τ k
        obtain ⟨m, e⟩ := σ.surjective (τ i)
        --> m : Fin N;  e : σ m = τ i
        have : τ m = τ i → m = i := fun h => τ.injective h
        simp only [Equiv.Perm.mul_apply, Equiv.swap_apply_def] at k2
        --> k2 : σ (if k = i then j else if k = j then i else k) ≠ τ k
        by_contra! H
        --> H : ∀ (l : Fin N), l ≠ i → l ≠ j → σ l = τ l  ⊢ False
        have := H l; have := H k; have := H m
        --> this✝¹ : l ≠ i → l ≠ j → σ l = τ l;  this✝ : k ≠ i → k ≠ j → σ k = τ k
        --> this : m ≠ i → m ≠ j → σ m = τ m
        grind
      exact o.zero hc h (by simp [a, b])
  rw [nn_sum (u := SD1 c φ φ') _ fun i => SD_l2 (o.l2' h i)]
  --> ⊢ ∑ i, ∑ j, (ip (SD1 c φ φ' i) (SD1 c φ φ' j)).re = …
  simp only [e, Complex.add_re, Complex.ofReal_re, Finset.sum_add_distrib, Finset.sum_ite_eq, Finset.mem_univ,
    if_true, o.one hc h, Complex.re_sum, Complex.re_ofReal_mul]
  --> ⊢ ∑ a, nn (φ' a) + ∑ x, ∑ x_1, ∑ x_2, c x_2 ^ 2 * (M (x_2 x) (x_2 x_1)).re = …
  congr 1
  --> ⊢ … = ‖∑ a, ip (φ a) (φ' a)‖ ^ 2 - …
  rw [Finset.sum_congr rfl fun i _ => Finset.sum_comm, Finset.sum_comm]
  --> ⊢ ∑ y, ∑ x, ∑ x_1, c y ^ 2 * (M (y x) (y x_1)).re = …
  have p (σ : Equiv.Perm (Fin N)) : ∑ i, ∑ j, (M (σ i) (σ j)).re = ∑ a, ∑ b, (M a b).re :=
    Fintype.sum_equiv σ _ _ fun i => Fintype.sum_equiv σ _ _ fun j => rfl
  simp only [← Finset.mul_sum, p, ← Finset.sum_mul, hc.one, one_mul]
  --> ⊢ ∑ a, ∑ b, (M a b).re = ‖∑ a, ip (φ a) (φ' a)‖ ^ 2 - ∑ a, ∑ b, if s b = s a then ‖ip (φ b) (φ' a)‖ ^ 2 else 0
  simp only [M, Complex.sub_re, Complex.ofReal_re, Finset.sum_sub_distrib, ← Complex.re_sum, ← Finset.sum_mul_sum,
    ← map_sum, Complex.conj_mul', ← Complex.ofReal_pow]

lemma prod_deriv {ι E A : Type*} [Fintype ι] [DecidableEq ι] [NormedAddCommGroup E] [NormedSpace ℝ E]
    [NormedCommRing A] [NormedAlgebra ℝ A] (f : ι → E → A) (hf : ∀ l, Differentiable ℝ (f l)) (x : ι → E) (i : ι) (v : E) :
    fderiv ℝ (fun x : ι → E => ∏ l, f l (x l)) x (Pi.single i v) =
      ∏ l, if l = i then fderiv ℝ (f l) (x l) v else f l (x l) := by
  rw [(HasFDerivAt.finsetProd (g := fun l (x : ι → E) => f l (x l))
    fun l _ => (hf l (x l)).hasFDerivAt.comp x (hasFDerivAt_apply l x)).fderiv,
    _root_.sum_apply, Fintype.sum_eq_single i (by intro l h; /-> l : ι;  h : l ≠ i  ⊢ ((∏ j ∈ Finset.univ.erase l, f j (x j)) • fderiv ℝ (f l) (x l) ∘SL ContinuousLinearMap.proj l) (Pi.single i v) = 0 -/ simp [h]),
    ← Finset.prod_erase_mul _ _ (Finset.mem_univ i), eq_comm,
    Finset.prod_congr rfl fun l hl => if_neg (Finset.ne_of_mem_erase hl)]
  --> ⊢ ((∏ x_1 ∈ Finset.univ.erase i, f x_1 (x x_1)) * if i = i then (fderiv ℝ (f i) (x i)) v else f i (x i)) = ((∏ j ∈ Finset.univ.erase i, f j (x j)) • fderiv ℝ (f i) (x i) ∘SL ContinuousLinearMap.proj i) (Pi.single i v)
  simp

lemma Orb.deriv (o : Orb s φ) (i : Fin N) (v : Space) (x : Cfg N) :
    fderiv ℝ (SD c fun _ => φ) x (Pi.single i v) = SD1 c φ (fun a y => fderiv ℝ (φ a) y v) i x := by
  have d (a) := (o.test a).1.differentiable (by simp)
  --> d : ∀ (a : Fin N), Differentiable ℝ (φ a)
  have D (σ : Equiv.Perm (Fin N)) : DifferentiableAt ℝ (fun x : Cfg N => ∏ l, φ (σ l) (x l)) x :=
    (contDiff_prod fun l _ => (o.test _).1.comp (contDiff_apply ℝ _ l)).differentiable (by simp) x
  unfold SD1 SD
  --> ⊢ (fderiv ℝ (fun x => ∑ σ, ↑(c σ) * ∏ l, (fun x => φ) l (σ l) (x l)) x) (Pi.single i v) = ∑ σ, ↑(c σ) * ∏ l, (fun l => if l = i then fun a y => (fderiv ℝ (φ a) y) v else φ) l (σ l) (x l)
  rw [fderiv_fun_sum fun σ _ => (D σ).const_mul _, _root_.sum_apply]
  --> ⊢ ∑ i_1, (fderiv ℝ (fun y => ↑(c i_1) * ∏ l, φ (i_1 l) (y l)) x) (Pi.single i v) = …
  refine Finset.sum_congr rfl fun σ _ => ?_
  --> σ : Equiv.Perm (Fin N);  x✝ : σ ∈ Finset.univ
  --> ⊢ (fderiv ℝ (fun y => ↑(c σ) * ∏ l, φ (σ l) (y l)) x) (Pi.single i v) = …
  rw [fderiv_const_mul (D σ), _root_.smul_apply, prod_deriv _ fun l => d (σ l), smul_eq_mul]
  --> ⊢ (↑(c σ) * ∏ l, if l = i then (fderiv ℝ (φ (σ l)) (x l)) v else φ (σ l) (x l)) = …
  congr 2; funext l; dsimp only; /-> l : Fin N  ⊢ (if l = i then (fderiv ℝ (φ (σ l)) (x l)) v else φ (σ l) (x l)) = (if l = i then fun a y => (fderiv ℝ (φ a) y) v else φ) (σ l) (x l) -/ split_ifs <;> rfl

/-- `E` is a lower bound on the energy at coupling `g`. -/
def Below (s : Fin N → Bool) (L : ℝ) (m : Measure Space) (g E : ℝ) : Prop :=
  ∀ ψ, Wave s L ψ → ∫ x, ψ x ^ 2 = 1 → E ≤ kinetic ψ + g * ∫ x, pot m cb x * ψ x ^ 2
variable {L g E d : ℝ} {m : Measure Space}
lemma Below.hom (H : Below s L m g E) {ψ : Cfg N → ℝ} (w : Wave s L ψ) :
    (∫ x, ψ x ^ 2) * E ≤ kinetic ψ + g * ∫ x, pot m cb x * ψ x ^ 2 := by
  rcases (integral_nonneg (μ := volume) (f := fun x => ψ x ^ 2) w.dens.pos).eq_or_lt' with h | h
  --> h : ∫ (x : Cfg N), ψ x ^ 2 = 0
  · have := (integral_eq_zero_iff_of_nonneg (f := fun x => ψ x ^ 2) w.dens.pos
      (w.dens.cont.integrable_of_hasCompactSupport w.dens.supp)).1 h
    --> this : (fun x => ψ x ^ 2) =ᵐ[volume] 0
    rw [h, integral_eq_zero_of_ae (this.mono fun x hx => mul_eq_zero_of_right _ hx), kinetic]
    --> ⊢ 0 * E ≤ (1 / 2 * ∫ (x : Fin N → Space), ∑ i, ∑ k, (fderiv ℝ ψ x) (Pi.single i (EuclideanSpace.single k 1)) ^ 2) + g * 0
    simp; /-> ⊢ 0 ≤ ∫ (x : Fin N → Space), ∑ i, ∑ k, (fderiv ℝ ψ x) (Pi.single i (EuclideanSpace.single k 1)) ^ 2 -/ positivity
  --> h : 0 < ∫ (x : Cfg N), ψ x ^ 2
  obtain ⟨φ, w, a, b⟩ := w.rescale one_pos (inv_pos.2 h).le (one_mul L).symm
  --> φ : Cfg N → ℝ;  w : Wave s L φ;  a : kinetic φ = (∫ (x : Cfg N), ψ x ^ 2)⁻¹ * 1 ^ 2 * kinetic ψ
  --> b : ∀ (F : Cfg N → ℝ), ∫ (x : Cfg N), F (1 • x) * φ x ^ 2 = (∫ (x : Cfg N), ψ x ^ 2)⁻¹ * ∫ (x : Cfg N), F x * ψ x ^ 2
  simp only [one_smul] at b
  --> b : ∀ (F : Cfg N → ℝ), ∫ (x : Cfg N), F x * φ x ^ 2 = (∫ (x : Cfg N), ψ x ^ 2)⁻¹ * ∫ (x : Cfg N), F x * ψ x ^ 2
  have := H φ w (by simpa [h.ne'] using b fun _ => 1)
  --> this : E ≤ kinetic φ + g * ∫ (x : Cfg N), pot m cb x * φ x ^ 2
  rw [← le_inv_mul_iff₀ h]; rw [a, b] at this; /-> this : E ≤ (∫ (x : Cfg N), ψ x ^ 2)⁻¹ * 1 ^ 2 * kinetic ψ + g * ((∫ (x : Cfg N), ψ x ^ 2)⁻¹ * ∫ (x : Cfg N), pot m cb x * ψ x ^ 2)  ⊢ E ≤ (∫ (x : Cfg N), ψ x ^ 2)⁻¹ * (kinetic ψ + g * ∫ (x : Cfg N), pot m cb x * ψ x ^ 2) -/ linarith

lemma Below.complex [IsFiniteMeasure m] (H : Below s L m g E) (hm : Cap m d) {Ψ : Cfg N → ℂ} (t : Test Ψ)
    (an : ∀ i j, i ≠ j → s i = s j → ∀ x, Ψ (x ∘ Equiv.swap i j) = -Ψ x) (ins : ∀ x, Ψ x ≠ 0 → ∀ i, x i ∈ cube L) :
    nn Ψ * E ≤ 1 / 2 * ∑ l, ∑ i, nn (fun x => fderiv ℝ Ψ x (Pi.single i (EuclideanSpace.single l 1))) +
      g * ∫ x, pot m cb x * ‖Ψ x‖ ^ 2 := by
  have w (r : ℂ →L[ℝ] ℝ) : Wave s L (r ∘ Ψ) := ⟨r.contDiff.comp t.1, t.2.comp_left r.map_zero,
    fun i j a b x => by simp [an i j a b], fun x hx => ins x fun h => hx (by simp [h])⟩
  have l2 (v) : MemLp (fun x => fderiv ℝ Ψ x v) 2 :=
    ((t.1.continuous_fderiv (by simp)).clm_apply continuous_const).memLp_of_hasCompactSupport (t.2.fderiv_apply ℝ v)
  have I (r : ℂ →L[ℝ] ℝ) {f : Cfg N → ℂ} (h : MemLp f 2 volume) : Integrable fun x => r (f x) ^ 2 :=
    (r.comp_memLp' (μ := volume) h).integrable_sq
  have z (z : ℂ) : ‖z‖ ^ 2 = Complex.reCLM z ^ 2 + Complex.imCLM z ^ 2 := by
    rw [Complex.sq_norm]; /-> ⊢ Complex.normSq z = Complex.reCLM z ^ 2 + Complex.imCLM z ^ 2 -/ simp [Complex.normSq_apply, sq]
  have n {f : Cfg N → ℂ} (h : MemLp f 2) : nn f = (∫ x, Complex.reCLM (f x) ^ 2) + ∫ x, Complex.imCLM (f x) ^ 2 := by
    simp only [nn, z, integral_add (I _ h) (I _ h)]
  have k (r : ℂ →L[ℝ] ℝ) : kinetic (r ∘ Ψ) =
      1 / 2 * ∑ l, ∑ i, ∫ x, r (fderiv ℝ Ψ x (Pi.single i (EuclideanSpace.single l 1))) ^ 2 := by
    simp only [kinetic, (r.hasFDerivAt.comp _ (t.1.differentiable (by simp) _).hasFDerivAt).fderiv,
      ContinuousLinearMap.comp_apply]
    --> ⊢ 1 / 2 * ∫ (x : Fin N → Space), ∑ x_1, ∑ x_2, r ((fderiv ℝ Ψ x) (Pi.single x_1 (EuclideanSpace.single x_2 1))) ^ 2 = …
    rw [Finset.sum_comm, integral_finsetSum _ fun i _ => integrable_finsetSum _ fun l _ => I r (l2 _)]
    --> ⊢ 1 / 2 * ∑ i, ∫ (a : Cfg N), ∑ i_1, r ((fderiv ℝ Ψ a) (Pi.single i (EuclideanSpace.single i_1 1))) ^ 2 = 1 / 2 * ∑ y, ∑ x, ∫ (x_1 : Cfg N), r ((fderiv ℝ Ψ x_1) (Pi.single y (EuclideanSpace.single x 1))) ^ 2
    exact congrArg _ (Finset.sum_congr rfl fun i _ => integral_finsetSum _ fun l _ => I r (l2 _))
  have a := add_le_add (H.hom (w Complex.reCLM)) (H.hom (w Complex.imCLM))
  --> a : (∫ (x : Cfg N), (⇑Complex.reCLM ∘ Ψ) x ^ 2) * E + (∫ (x : Cfg N), (⇑Complex.imCLM ∘ Ψ) x ^ 2) * E ≤ (kinetic (⇑Complex.reCLM ∘ Ψ) + g * ∫ (x : Cfg N), pot m cb x * (⇑Complex.reCLM ∘ Ψ) x ^ 2) + (kinetic (⇑Complex.imCLM ∘ Ψ) + g * ∫ (x : Cfg N), pot m cb x * (⇑Complex.imCLM ∘ Ψ) x ^ 2)
  have b := integral_add ((w Complex.reCLM).dens.int hm) ((w Complex.imCLM).dens.int hm)
  --> b : ∫ (a : Cfg N), pot m cb a * (⇑Complex.reCLM ∘ Ψ) a ^ 2 + pot m cb a * (⇑Complex.imCLM ∘ Ψ) a ^ 2 = (∫ (a : Cfg N), pot m cb a * (⇑Complex.reCLM ∘ Ψ) a ^ 2) + ∫ (a : Cfg N), pot m cb a * (⇑Complex.imCLM ∘ Ψ) a ^ 2
  rw [k, k] at a
  --> a : … ≤ ((1 / 2 * ∑ l, ∑ i, ∫ (x : Cfg N), Complex.reCLM ((fderiv ℝ Ψ x) (Pi.single i (EuclideanSpace.single l 1))) ^ 2) + …) + ((1 / 2 * ∑ l, ∑ i, ∫ (x : Cfg N), Complex.imCLM ((fderiv ℝ Ψ x) (Pi.single i (EuclideanSpace.single l 1))) ^ 2) + …)
  simp only [comp_apply] at a b
  --> a : (∫ (x : Cfg N), Complex.reCLM (Ψ x) ^ 2) * E + (∫ (x : Cfg N), Complex.imCLM (Ψ x) ^ 2) * E ≤ (… + g * ∫ (x : Cfg N), pot m cb x * Complex.reCLM (Ψ x) ^ 2) + (… + g * ∫ (x : Cfg N), pot m cb x * Complex.imCLM (Ψ x) ^ 2)
  --> b : ∫ (a : Cfg N), pot m cb a * Complex.reCLM (Ψ a) ^ 2 + pot m cb a * Complex.imCLM (Ψ a) ^ 2 = (∫ (a : Cfg N), pot m cb a * Complex.reCLM (Ψ a) ^ 2) + ∫ (a : Cfg N), pot m cb a * Complex.imCLM (Ψ a) ^ 2
  simp only [n (l2 _), n (t.1.continuous.memLp_of_hasCompactSupport t.2), z, mul_add, b, Finset.sum_add_distrib]
  linarith

/-- The variational principle for a Slater determinant. -/
lemma Below.slater [IsFiniteMeasure m] (H : Below s L m g E) (hm : Cap m d) (o : Orb s φ)
    (ins : ∀ a y, φ a y ≠ 0 → y ∈ cube L) :
    ∃ P : Cfg N → ℝ, Dens P ∧ ∫ x, P x = 1 ∧
      E ≤ 1 / 2 * ∑ a, ∑ l, nn (fun y => fderiv ℝ (φ a) y (EuclideanSpace.single l 1)) + g * (∫ x, pot m cb x * P x) ∧
      ∀ f : Space → ℂ, Continuous f → ∫ x : Cfg N, ‖∑ i, f (x i)‖ ^ 2 * P x =
        ∑ a, nn (f * φ a) + (‖∑ a, ip (φ a) (f * φ a)‖ ^ 2 -
          ∑ a, ∑ b, if s b = s a then ‖ip (φ b) (f * φ a)‖ ^ 2 else 0) := by
  obtain ⟨c, hc⟩ := exists_coef s
  --> c : Equiv.Perm (Fin N) → ℝ;  hc : Coef s c
  have i (x) (hx : SD c (fun _ => φ) x ≠ 0) (i) : x i ∈ cube L := by
    obtain ⟨σ, -, h⟩ := Finset.exists_ne_zero_of_sum_ne_zero hx
    --> σ : Equiv.Perm (Fin N);  h : ↑(c σ) * ∏ l, (fun x => φ) l (σ l) (x l) ≠ 0
    exact ins _ _ (Finset.prod_ne_zero_iff.1 (right_ne_zero_of_mul h) i (by simp))
  have t : Test (SD c fun _ => φ) := ⟨ContDiff.sum fun σ _ => contDiff_const.mul
    (contDiff_prod fun l _ => (o.test _).1.comp (contDiff_apply ℝ _ l)),
    .of_support_subset_isCompact (isCompact_univ_pi fun _ => cube_compact L) fun x hx l _ => i x hx l⟩
  --> t : Test (SD c fun x => φ)
  refine ⟨fun x => ‖SD c (fun _ => φ) x‖ ^ 2, ⟨t.1.continuous.norm.pow 2,
    t.2.comp_left (g := fun z : ℂ => ‖z‖ ^ 2) (by simp), fun _ => sq_nonneg _⟩, o.norm hc, ?_, fun f hf => ?_⟩
  --> ⊢ E ≤ … + g * ∫ (x : Cfg N), pot m cb x * (fun x => ‖SD c (fun x => φ) x‖ ^ 2) x
  · have := H.complex hm t (fun i j a b x => by
      --> i j : Fin N;  a : i ≠ j;  b : s i = s j;  x : Fin N → Space
      --> ⊢ SD c (fun x => φ) (x ∘ ⇑(Equiv.swap i j)) = -SD c (fun x => φ) x
      rw [SD, SD, ← Equiv.sum_comp (Equiv.mulRight (Equiv.swap i j)), ← Finset.sum_neg_distrib]
      --> ⊢ ∑ i_1, ↑(c ((Equiv.mulRight (Equiv.swap i j)) i_1)) * ∏ l, φ (((Equiv.mulRight (Equiv.swap i j)) i_1) l) ((x ∘ ⇑(Equiv.swap i j)) l) = ∑ x_1, -(↑(c x_1) * ∏ l, φ (x_1 l) (x l))
      refine Finset.sum_congr rfl fun σ _ => ?_
      --> σ : Equiv.Perm (Fin N);  x✝ : σ ∈ Finset.univ
      --> ⊢ ↑(c ((Equiv.mulRight (Equiv.swap i j)) σ)) * ∏ l, φ (((Equiv.mulRight (Equiv.swap i j)) σ) l) ((x ∘ ⇑(Equiv.swap i j)) l) = -(↑(c σ) * ∏ l, φ (σ l) (x l))
      rw [← Equiv.prod_comp (Equiv.swap i j) fun l => φ (σ l) (x l)]
      --> ⊢ … = -(↑(c σ) * ∏ i_1, φ (σ ((Equiv.swap i j) i_1)) (x ((Equiv.swap i j) i_1)))
      simp [hc.anti σ i j a b]) i
    --> this : nn (SD c fun x => φ) * E ≤ (1 / 2 * ∑ l, ∑ i, nn fun x => (fderiv ℝ (SD c fun x => φ) x) (Pi.single i (EuclideanSpace.single l 1))) + g * ∫ (x : Cfg N), pot m cb x * ‖SD c (fun x => φ) x‖ ^ 2
    rw [o.norm hc, one_mul] at this
    --> this : E ≤ (1 / 2 * ∑ l, ∑ i, nn fun x => (fderiv ℝ (SD c fun x => φ) x) (Pi.single i (EuclideanSpace.single l 1))) + g * ∫ (x : Cfg N), pot m cb x * ‖SD c (fun x => φ) x‖ ^ 2
    refine this.trans_eq ?_
    --> ⊢ (1 / 2 * ∑ l, ∑ i, nn fun x => (fderiv ℝ (SD c fun x => φ) x) (Pi.single i (EuclideanSpace.single l 1))) + g * ∫ (x : Cfg N), pot m cb x * ‖SD c (fun x => φ) x‖ ^ 2 = …
    congr 2; rw [eq_comm, Finset.sum_comm]
    --> ⊢ (∑ y, ∑ x, nn fun y_1 => (fderiv ℝ (φ x) y_1) (EuclideanSpace.single y 1)) = …
    simp only [o.deriv]
    --> ⊢ … = ∑ x, ∑ x_1, nn fun x_2 => SD1 c φ (fun a y => (fderiv ℝ (φ a) y) (EuclideanSpace.single x 1)) x_1 x_2
    exact Finset.sum_congr rfl fun l _ => (o.one hc fun a => (((o.test a).1.continuous_fderiv (by simp)).clm_apply
      continuous_const).memLp_of_hasCompactSupport ((o.test a).2.fderiv_apply ℝ _)).symm
  --> f : Space → ℂ;  hf : Continuous f
  --> ⊢ ∫ (x : Cfg N), ‖∑ i, f (x i)‖ ^ 2 * (fun x => ‖SD c (fun x => φ) x‖ ^ 2) x = …
  · rw [← o.two hc fun a => (hf.mul (o.test a).1.continuous).memLp_of_hasCompactSupport (o.test a).2.mul_left, nn]
    --> ⊢ … = ∫ (x : Cfg N), ‖∑ i, SD1 c φ (fun a => f * φ a) i x‖ ^ 2
    congr 1; funext x
    --> x : Cfg N
    --> ⊢ ‖∑ i, f (x i)‖ ^ 2 * (fun x => ‖SD c (fun x => φ) x‖ ^ 2) x = ‖∑ i, SD1 c φ (fun a => f * φ a) i x‖ ^ 2
    rw [← mul_pow, ← norm_mul, Finset.sum_mul]
    --> ⊢ ‖∑ i, f (x i) * SD c (fun x => φ) x‖ ^ 2 = ‖∑ i, SD1 c φ (fun a => f * φ a) i x‖ ^ 2
    congr 3; funext i
    --> i : Fin N  ⊢ f (x i) * SD c (fun x => φ) x = SD1 c φ (fun a => f * φ a) i x
    rw [SD1, SD, SD, Finset.mul_sum]
    --> ⊢ ∑ i_1, f (x i) * (↑(c i_1) * ∏ l, φ (i_1 l) (x l)) = ∑ σ, ↑(c σ) * ∏ l, (if l = i then fun a => f * φ a else φ) (σ l) (x l)
    congr 1; funext σ
    --> σ : Equiv.Perm (Fin N)
    --> ⊢ f (x i) * (↑(c σ) * ∏ l, φ (σ l) (x l)) = ↑(c σ) * ∏ l, (if l = i then fun a => f * φ a else φ) (σ l) (x l)
    rw [mul_left_comm, ← Fintype.prod_ite_eq' i fun l => f (x l), ← Finset.prod_mul_distrib]
    --> ⊢ ↑(c σ) * ∏ x_1, (if x_1 = i then f (x x_1) else 1) * φ (σ x_1) (x x_1) = …
    congr 2; funext l; /-> l : Fin N  ⊢ (if l = i then f (x l) else 1) * φ (σ l) (x l) = (if l = i then fun a => f * φ a else φ) (σ l) (x l) -/ split_ifs <;> simp

end EG
end

/-! A smooth cutoff at the walls that keeps plane waves orthonormal. -/
noncomputable section
open MeasureTheory Real Filter Topology Function ComplexConjugate
open scoped FourierTransform
namespace EG

def tht (x : ℝ) : ℝ := π / 2 * smoothTransition x
@[fun_prop] lemma tht_smooth : ContDiff ℝ (⊤ : ℕ∞) tht := contDiff_const.mul smoothTransition.contDiff
@[fun_prop] lemma tht_cont : Continuous tht := tht_smooth.continuous
lemma tht_int : Integrable fun x => deriv tht x ^ 2 := by
  refine ((tht_smooth.continuous_deriv (by simp)).pow 2).integrable_of_hasCompactSupport
    (.intro (isCompact_Icc (a := 0) (b := 1)) fun x hx => ?_)
  --> x : ℝ;  hx : x ∉ Set.Icc 0 1  ⊢ (deriv tht ^ 2) x = 0
  rcases not_and_or.1 hx with h | h
  --> h : ¬0 ≤ x
  · have : tht =ᶠ[𝓝 x] fun _ => 0 := (eventually_le_nhds (not_le.1 h)).mono fun y hy => by
      --> y : ℝ;  hy : y ≤ 0  ⊢ tht y = (fun x => 0) y
      simp [tht, smoothTransition.zero_of_nonpos hy]
    --> this : tht =ᶠ[𝓝 x] fun x => 0
    simp [this.deriv_eq]
  --> h : ¬x ≤ 1
  · have : tht =ᶠ[𝓝 x] fun _ => π / 2 := (eventually_ge_nhds (not_le.1 h)).mono fun y hy => by
      --> y : ℝ;  hy : 1 ≤ y  ⊢ tht y = (fun x => π / 2) y
      simp [tht, smoothTransition.one_of_one_le hy]
    --> this : tht =ᶠ[𝓝 x] fun x => π / 2
    simp [this.deriv_eq]
lemma ex_int (z : ℤ) : ex z = 1 := by
  rw [ex, ← Complex.exp_int_mul_two_pi_mul_I (-z)]; congr 1; push_cast; /-> ⊢ -2 * ↑π * ↑z * Complex.I = -↑z * (2 * ↑π * Complex.I) -/ ring
def wall : ℝ := 8 * ∫ x, deriv tht x ^ 2

lemma cutoff1 {w p : ℝ} (w0 : 0 < w) (wp : w ≤ p) (hp : w + p = 1) :
    ∃ f : ℝ → ℝ, ContDiff ℝ (⊤ : ℕ∞) f ∧ (∀ x, f x ≠ 0 → x ∈ Set.Ioc 0 1) ∧ (∀ x, f x ^ 2 ≤ 1 / p) ∧
      (∀ z : ℤ, ∫ x, ex (p⁻¹ * z * x) * (f x ^ 2 : ℝ) = if z = 0 then 1 else 0) ∧ ∫ x, deriv f x ^ 2 ≤ wall / w := by
  have p0 : 0 < p := by linarith
  have t0 {x : ℝ} (h : x ≤ 0) : tht (x / w) = 0 := by
    simp [tht, smoothTransition.zero_of_nonpos (div_nonpos_of_nonpos_of_nonneg h w0.le)]
  have t1 {x : ℝ} (h : w ≤ x) : tht (x / w) = π / 2 := by
    simp [tht, smoothTransition.one_of_one_le ((one_le_div w0).2 h)]
  let f (x) := sin (tht (x / w) - tht ((x - p) / w)) / √p
  have su (x) (h : f x ≠ 0) : x ∈ Set.Ioc 0 1 := by
    constructor <;> contrapose! h <;> simp only [f]
    --> h : x ≤ 0  ⊢ sin (tht (x / w) - tht ((x - p) / w)) / √p = 0
    · rw [t0 h, t0 (by linarith)]; /-> ⊢ sin (0 - 0) / √p = 0 -/ simp
    --> h : 1 < x  ⊢ sin (tht (x / w) - tht ((x - p) / w)) / √p = 0
    · rw [t1 (by linarith), t1 (by linarith)]; /-> ⊢ sin (π / 2 - π / 2) / √p = 0 -/ simp
  refine ⟨f, by fun_prop, su, fun x => ?_, fun z => ?_, ?_⟩
  --> x : ℝ  ⊢ f x ^ 2 ≤ 1 / p
  · rw [div_pow, sq_sqrt p0.le]; gcongr; /-> ⊢ sin (tht (x / w) - tht ((x - p) / w)) ^ 2 ≤ 1 -/ exact sin_sq_le_one _
  --> z : ℤ  ⊢ ∫ (x : ℝ), ex (p⁻¹ * ↑z * x) * ↑(f x ^ 2) = if z = 0 then 1 else 0
  · let G (x) : ℂ := ex (p⁻¹ * z * x) * (sin (tht (x / w)) ^ 2 / p : ℝ)
    have per (x) : ex (p⁻¹ * z * (x - p)) = ex (p⁻¹ * z * x) := by
      rw [← mul_one (ex _), ← ex_int z, ← ex_add]; congr 1; field_simp; /-> ⊢ ↑z * (x - p + p) = ↑z * x -/ ring
    have e (x) : ex (p⁻¹ * z * x) * (f x ^ 2 : ℝ) = G x - G (x - p) := by
      simp only [G, per, ← mul_sub, ← Complex.ofReal_sub, ← sub_div, f, div_pow, sq_sqrt p0.le]
      --> ⊢ ex (p⁻¹ * ↑z * x) * ↑(sin (tht (x / w) - tht ((x - p) / w)) ^ 2 / p) = ex (p⁻¹ * ↑z * x) * ↑((sin (tht (x / w)) ^ 2 - sin (tht ((x - p) / w)) ^ 2) / p)
      congr 3
      --> ⊢ sin (tht (x / w) - tht ((x - p) / w)) ^ 2 = sin (tht (x / w)) ^ 2 - sin (tht ((x - p) / w)) ^ 2
      rcases le_total x p with h | h
      --> h : x ≤ p
      · simp [t0 (sub_nonpos.2 h)]
      --> h : p ≤ x
      · simp [t1 (wp.trans h), sin_pi_div_two_sub, cos_sq']
    have c : Continuous G := by fun_prop
    rw [← intervalIntegral.integral_eq_integral_of_support_subset (a := 0) (b := 1)
      fun x hx => su x fun h => hx (by simp [h])]
    --> ⊢ ∫ (x : ℝ) in 0..1, ex (p⁻¹ * ↑z * x) * ↑(f x ^ 2) = if z = 0 then 1 else 0
    simp only [e]
    --> ⊢ ∫ (x : ℝ) in 0..1, G x - G (x - p) = if z = 0 then 1 else 0
    rw [intervalIntegral.integral_sub (c.intervalIntegrable _ _) (Continuous.intervalIntegrable (by fun_prop) _ _),
      intervalIntegral.integral_comp_sub_right G, intervalIntegral.integral_interval_sub_interval_comm'
        (c.intervalIntegrable _ _) (c.intervalIntegrable _ _) (c.intervalIntegrable _ _),
      intervalIntegral.integral_congr (b := 0) (g := fun _ => 0),
      intervalIntegral.integral_congr (b := 1) (g := fun x => ex (p⁻¹ * z * x) / p)]
    --> ⊢ (∫ (x : ℝ) in 1 - p..1, ex (p⁻¹ * ↑z * x) / ↑p) - ∫ (x : ℝ) in 0 - p..0, 0 = if z = 0 then 1 else 0
    · split_ifs with h
      --> h : z = 0  ⊢ (∫ (x : ℝ) in 1 - p..1, ex (p⁻¹ * ↑z * x) / ↑p) - ∫ (x : ℝ) in 0 - p..0, 0 = 1
      · simp [h, p0.ne']
      --> h : ¬z = 0  ⊢ (∫ (x : ℝ) in 1 - p..1, ex (p⁻¹ * ↑z * x) / ↑p) - ∫ (x : ℝ) in 0 - p..0, 0 = 0
      have a (x : ℝ) : ex (p⁻¹ * z * x) = Complex.exp (-2 * π * z / p * Complex.I * x) := by
        rw [ex]; congr 1; push_cast; /-> ⊢ -2 * ↑π * ((↑p)⁻¹ * ↑z * ↑x) * Complex.I = -2 * ↑π * ↑z / ↑p * Complex.I * ↑x -/ ring
      have := per 1
      --> this : ex (p⁻¹ * ↑z * (1 - p)) = ex (p⁻¹ * ↑z * 1)
      simp only [a] at this ⊢
      --> this : Complex.exp (-2 * ↑π * ↑z / ↑p * Complex.I * ↑(1 - p)) = Complex.exp (-2 * ↑π * ↑z / ↑p * Complex.I * ↑1)
      --> ⊢ (∫ (x : ℝ) in 1 - p..1, Complex.exp (-2 * ↑π * ↑z / ↑p * Complex.I * ↑x) / ↑p) - ∫ (x : ℝ) in 0 - p..0, 0 = 0
      rw [intervalIntegral.integral_div, integral_exp_mul_complex (by simp [h, p0.ne']), this]; /-> ⊢ (Complex.exp (-2 * ↑π * ↑z / ↑p * Complex.I * ↑1) - Complex.exp (-2 * ↑π * ↑z / ↑p * Complex.I * ↑1)) / (-2 * ↑π * ↑z / ↑p * Complex.I) / ↑p - ∫ (x : ℝ) in 0 - p..0, 0 = 0 -/ simp
    --> ⊢ Set.EqOn G (fun x => ex (p⁻¹ * ↑z * x) / ↑p) (Set.uIcc (1 - p) 1)
    · intro x hx; rw [Set.uIcc_of_le (by linarith)] at hx
      --> x : ℝ;  hx : x ∈ Set.Icc (1 - p) 1  ⊢ G x = (fun x => ex (p⁻¹ * ↑z * x) / ↑p) x
      simp only [G]; rw [t1 (by linarith [hx.1])]; simp; /-> ⊢ ex (p⁻¹ * ↑z * x) * (↑p)⁻¹ = ex (p⁻¹ * ↑z * x) / ↑p -/ rfl
    --> ⊢ Set.EqOn G (fun x => 0) (Set.uIcc (0 - p) 0)
    · intro x hx; rw [Set.uIcc_of_le (by linarith)] at hx
      --> x : ℝ;  hx : x ∈ Set.Icc (0 - p) 0  ⊢ G x = (fun x => 0) x
      simp [G, t0 hx.2]
  --> ⊢ ∫ (x : ℝ), deriv f x ^ 2 ≤ wall / w
  · have i1 := tht_int.comp_div w0.ne'
    --> i1 : Integrable (fun x => deriv tht (x / w) ^ 2) volume
    have i2 := i1.comp_sub_right p
    --> i2 : Integrable (fun t => deriv tht ((t - p) / w) ^ 2) volume
    refine (integral_mono_of_nonneg (.of_forall fun _ => sq_nonneg _) ((i1.add i2).const_mul (4 / w ^ 2))
      (.of_forall fun x => ?_)).trans_eq ?_
    --> x : ℝ
    --> ⊢ deriv f x ^ 2 ≤ (fun x => 4 / w ^ 2 * ((fun x => deriv tht (x / w) ^ 2) + fun t => deriv tht ((t - p) / w) ^ 2) x) x
    · have d (x) := (tht_smooth.differentiable (by simp) x).hasDerivAt
      --> d : ∀ (x : ℝ), HasDerivAt tht (deriv tht x) x
      have : HasDerivAt f _ x := ((((d _).comp x ((hasDerivAt_id' x).div_const w)).sub
        ((d _).comp x (((hasDerivAt_id' x).sub_const p).div_const w))).sin.div_const √p :)
      --> this : HasDerivAt f (cos (((tht ∘ fun x => x / w) - tht ∘ fun x => (x - p) / w) x) * (deriv tht (x / w) * (1 / w) - deriv tht ((x - p) / w) * (1 / w)) / √p) x
      simp only [this.deriv, Pi.add_apply, div_pow, mul_pow, sq_sqrt p0.le, ← sub_mul]
      --> ⊢ cos (((tht ∘ fun x => x / w) - tht ∘ fun x => (x - p) / w) x) ^ 2 * ((deriv tht (x / w) - deriv tht ((x - p) / w)) ^ 2 * (1 ^ 2 / w ^ 2)) / p ≤ 4 / w ^ 2 * (deriv tht (x / w) ^ 2 + deriv tht ((x - p) / w) ^ 2)
      grw [cos_sq_le_one, ← show 1 / 2 ≤ p by linarith]
      --> ⊢ 1 * … / (1 / 2) ≤ …
      field_simp
      --> ⊢ (deriv tht (x / w) - deriv tht ((x - p) / w)) ^ 2 * 2 ≤ 4 * (deriv tht (x / w) ^ 2 + deriv tht ((x - p) / w) ^ 2)
      nlinarith [sq_nonneg (deriv tht (x / w) + deriv tht ((x - p) / w))]
    --> ⊢ ∫ (a : ℝ), 4 / w ^ 2 * ((fun x => deriv tht (x / w) ^ 2) + fun t => deriv tht ((t - p) / w) ^ 2) a = wall / w
    · rw [integral_const_mul, integral_add' i1 i2, integral_sub_right_eq_self (fun x => deriv tht (x / w) ^ 2),
        Measure.integral_comp_div fun x => deriv tht x ^ 2, abs_of_pos w0, wall, smul_eq_mul]
      --> ⊢ 4 / w ^ 2 * ((w * ∫ (y : ℝ), deriv tht y ^ 2) + w * ∫ (y : ℝ), deriv tht y ^ 2) = (8 * ∫ (x : ℝ), deriv tht x ^ 2) / w
      field_simp; /-> ⊢ (4 * ∫ (y : ℝ), deriv tht y ^ 2) * (1 + 1) = (∫ (y : ℝ), deriv tht y ^ 2) * 8 -/ ring

def pt (z : Fin 3 → ℤ) : Space := WithLp.toLp 2 fun k => z k
/-- The Fourier transform of the density profile. -/
def prof (χ : Space → ℝ) : Space → ℂ := 𝓕 fun y => ((χ y ^ 2 : ℝ) : ℂ)

structure Cut (w : ℝ) (χ : Space → ℝ) : Prop where
  smooth : ContDiff ℝ (⊤ : ℕ∞) χ
  inside : ∀ y, χ y ≠ 0 → y ∈ cube 1
  le : ∀ y, χ y ^ 2 ≤ 1 + 14 * w
  orth : ∀ z, prof χ ((1 - w)⁻¹ • pt z) = if z = 0 then 1 else 0
  grad : ∀ l, ∫ y, fderiv ℝ χ y (EuclideanSpace.single l 1) ^ 2 ≤ wall / w

lemma int3 {K : Type*} [RCLike K] (f : Fin 3 → ℝ → K) : ∫ y : Space, ∏ k, f k (y k) = ∏ k, ∫ x, f k x :=
  ((PiLp.volume_preserving_ofLp _).integral_comp (MeasurableEquiv.toLp 2 _).symm.measurableEmbedding
    fun y => ∏ k, f k (y k)).trans (integral_fintype_prod_volume_eq_prod f)

lemma exists_cut {w : ℝ} (w0 : 0 < w) (w1 : w ≤ 1 / 2) : ∃ χ, Cut w χ := by
  obtain ⟨f, a, b, c, d, e⟩ := cutoff1 (p := 1 - w) w0 (by linarith) (by ring)
  --> f : ℝ → ℝ;  a : ContDiff ℝ (↑⊤) f;  b : ∀ (x : ℝ), f x ≠ 0 → x ∈ Set.Ioc 0 1
  --> c : ∀ (x : ℝ), f x ^ 2 ≤ 1 / (1 - w)
  --> d : ∀ (z : ℤ), ∫ (x : ℝ), ex ((1 - w)⁻¹ * ↑z * x) * ↑(f x ^ 2) = if z = 0 then 1 else 0
  --> e : ∫ (x : ℝ), deriv f x ^ 2 ≤ wall / w
  refine ⟨fun y => ∏ k, f (y k), by fun_prop, fun y h k =>
    Set.Ioc_subset_Icc_self (b _ (Finset.prod_ne_zero_iff.1 h k (by simp))), fun y => ?_, fun z => ?_, fun l => ?_⟩
  --> y : Space  ⊢ (∏ k, f (y.ofLp k)) ^ 2 ≤ 1 + 14 * w
  · have : 1 / (1 - w) ≤ 1 + 2 * w := by rw [div_le_iff₀] <;> nlinarith
    rw [← Finset.prod_pow]
    --> ⊢ ∏ x, f (y.ofLp x) ^ 2 ≤ 1 + 14 * w
    refine (Finset.prod_le_prod (fun _ _ => sq_nonneg _) fun k _ => (c _).trans this).trans ?_
    --> ⊢ ∏ i, (1 + 2 * w) ≤ 1 + 14 * w
    simp; /-> ⊢ (1 + 2 * w) ^ 3 ≤ 1 + 14 * w -/ nlinarith [mul_pos w0 w0]
  --> z : Fin 3 → ℤ  ⊢ prof (fun y => ∏ k, f (y.ofLp k)) ((1 - w)⁻¹ • pt z) = if z = 0 then 1 else 0
  · have := int3 fun k x => ex ((1 - w)⁻¹ * z k * x) * (f x ^ 2 : ℝ)
    --> this : ∫ (y : Space), ∏ k, ex ((1 - w)⁻¹ * ↑(z k) * y.ofLp k) * ↑(f (y.ofLp k) ^ 2) = ∏ k, ∫ (x : ℝ), ex ((1 - w)⁻¹ * ↑(z k) * x) * ↑(f x ^ 2)
    simp only [d] at this
    --> this : ∫ (y : Space), ∏ x, ex ((1 - w)⁻¹ * ↑(z x) * y.ofLp x) * ↑(f (y.ofLp x) ^ 2) = ∏ x, if z x = 0 then 1 else 0
    rw [prof, fourier_pw]
    --> ⊢ ∫ (x : Space), pw ((1 - w)⁻¹ • pt z) x * ↑((∏ k, f (x.ofLp k)) ^ 2) = if z = 0 then 1 else 0
    refine Eq.trans ?_ (this.trans (by simp [Finset.prod_ite_zero, funext_iff]))
    --> ⊢ … = ∫ (y : Space), ∏ x, ex ((1 - w)⁻¹ * ↑(z x) * y.ofLp x) * ↑(f (y.ofLp x) ^ 2)
    congr 1; funext y
    --> y : Space  ⊢ pw ((1 - w)⁻¹ • pt z) y * ↑((∏ k, f (y.ofLp k)) ^ 2) = …
    simp [pw, pt, PiLp.inner_apply, Fin.sum_univ_three, Fin.prod_univ_three, ex_add]; /-> ⊢ ex ((1 - w)⁻¹ * ↑(z 0) * y.ofLp 0) * ex ((1 - w)⁻¹ * ↑(z 1) * y.ofLp 1) * ex ((1 - w)⁻¹ * ↑(z 2) * y.ofLp 2) * (↑(f (y.ofLp 0)) * ↑(f (y.ofLp 1)) * ↑(f (y.ofLp 2))) ^ 2 = ex ((1 - w)⁻¹ * ↑(z 0) * y.ofLp 0) * ↑(f (y.ofLp 0)) ^ 2 * (ex ((1 - w)⁻¹ * ↑(z 1) * y.ofLp 1) * ↑(f (y.ofLp 1)) ^ 2) * (ex ((1 - w)⁻¹ * ↑(z 2) * y.ofLp 2) * ↑(f (y.ofLp 2)) ^ 2) -/ ring
  --> l : Fin 3
  --> ⊢ ∫ (y : Space), (fderiv ℝ (fun y => ∏ k, f (y.ofLp k)) y) (EuclideanSpace.single l 1) ^ 2 ≤ wall / w
  · have da := a.differentiable (by simp)
    --> da : Differentiable ℝ f
    have D (y : Space) : fderiv ℝ (fun y : Space => ∏ k, f (y k)) y (EuclideanSpace.single l 1) =
        ∏ k, if k = l then deriv f (y k) else f (y k) := by
      have := (EuclideanSpace.equiv (Fin 3) ℝ).comp_right_fderiv (f := fun y => ∏ k, f (y k)) (x := y)
      --> this : fderiv ℝ ((fun y => ∏ k, f (y k)) ∘ ⇑(EuclideanSpace.equiv (Fin 3) ℝ)) y = fderiv ℝ (fun y => ∏ k, f (y k)) ((EuclideanSpace.equiv (Fin 3) ℝ) y) ∘SL ↑(EuclideanSpace.equiv (Fin 3) ℝ)
      exact congr($this (EuclideanSpace.single l 1)).trans (prod_deriv (fun _ => f) (fun _ => da) y.ofLp l 1)
    have n : ∫ x, f x ^ 2 = 1 := by
      apply Complex.ofReal_injective; rw [← integral_complex_ofReal]; /-> ⊢ ∫ (x : ℝ), ↑(f x ^ 2) = ↑1 -/ simpa using d 0
    simp only [D, ← Finset.prod_pow]
    --> ⊢ ∫ (y : Space), ∏ x, (if x = l then deriv f (y.ofLp x) else f (y.ofLp x)) ^ 2 ≤ wall / w
    rw [int3 fun k x => (if k = l then deriv f x else f x) ^ 2, Fintype.prod_eq_single l (by intro k h; /-> k : Fin 3;  h : k ≠ l  ⊢ ∫ (x : ℝ), (if k = l then deriv f x else f x) ^ 2 = 1 -/ simp [h, n])]
    --> ⊢ ∫ (x : ℝ), (if l = l then deriv f x else f x) ^ 2 ≤ wall / w
    simpa using e

end EG
end

/-! The energy of a determinant of plane waves that are cut off at the walls. -/
noncomputable section
open MeasureTheory Real Filter Topology Function ComplexConjugate
open scoped FourierTransform
namespace EG

lemma ck_l2 {F : Space → ℂ} (h : MemLp F 2) {B a : ℝ} (hB : ∀ q, ‖F q‖ ≤ B) (ha : 0 < a) :
    Integrable (fun q => ck q * ‖F q‖ ^ 2) ∧ ∫ q, ck q * ‖F q‖ ^ 2 ≤ 2 * a * B ^ 2 + 1 / a ^ 2 * nn F := by
  have i1 := (ck_ball ha.le).1.mul_const (B ^ 2)
  --> i1 : Integrable (fun x => ck x * bl a x * B ^ 2) volume
  have i2 := (nn_int h).const_mul (1 / a ^ 2)
  --> i2 : Integrable (fun x => 1 / a ^ 2 * ‖F x‖ ^ 2) volume
  have b (q) : ck q * ‖F q‖ ^ 2 ≤ ck q * bl a q * B ^ 2 + 1 / a ^ 2 * ‖F q‖ ^ 2 := by
    have := ck_nonneg q
    --> this : 0 ≤ ck q
    unfold bl; split_ifs with k
    --> k : ‖q‖ < a  ⊢ ck q * ‖F q‖ ^ 2 ≤ ck q * 1 * B ^ 2 + 1 / a ^ 2 * ‖F q‖ ^ 2
    · exact le_add_of_le_of_nonneg (by grw [hB q, mul_one]) (by positivity)
    --> k : ¬‖q‖ < a  ⊢ ck q * ‖F q‖ ^ 2 ≤ ck q * 0 * B ^ 2 + 1 / a ^ 2 * ‖F q‖ ^ 2
    · rw [mul_zero, zero_mul, zero_add, ck]; gcongr 2
      --> ⊢ a ^ 2 ≤ 2 * π * ‖q‖ ^ 2
      grw [← two_le_pi]; /-> ⊢ a ^ 2 ≤ 2 * 2 * ‖q‖ ^ 2 -/ nlinarith
  have I : Integrable fun q => ck q * ‖F q‖ ^ 2 := (i1.add i2).mono' (ck_meas.aestronglyMeasurable.mul (nn_int h).1)
    (.of_forall fun q => by rw [norm_of_nonneg (mul_nonneg (ck_nonneg q) (sq_nonneg _))]; /-> q : Space  ⊢ ck q * ‖F q‖ ^ 2 ≤ ((fun x => ck x * bl a x * B ^ 2) + fun x => 1 / a ^ 2 * ‖F x‖ ^ 2) q -/ exact b q)
  refine ⟨I, (integral_mono I (i1.add i2) b).trans_eq ?_⟩
  --> ⊢ ∫ (x : Space), ((fun x => ck x * bl a x * B ^ 2) + fun x => 1 / a ^ 2 * ‖F x‖ ^ 2) x = 2 * a * B ^ 2 + 1 / a ^ 2 * nn F
  rw [integral_add' i1 i2, integral_mul_const, integral_const_mul, (ck_ball ha.le).2, nn]

lemma fourier_le (f : Space → ℂ) (q : Space) : ‖𝓕 f q‖ ≤ ∫ y, ‖f y‖ := by
  rw [fourier_pw]; /-> ⊢ ‖∫ (x : Space), pw q x * f x‖ ≤ ∫ (y : Space), ‖f y‖ -/ exact (norm_integral_le_integral_norm _).trans (by simp)

variable {w : ℝ} {χ : Space → ℝ}
lemma Cut.supp (c : Cut w χ) : HasCompactSupport χ := .of_support_subset_isCompact (cube_compact 1) c.inside
lemma Cut.lp (c : Cut w χ) (p : ENNReal) : MemLp (fun y => χ y ^ 2) p :=
  Continuous.memLp_of_hasCompactSupport (f := fun y => χ y ^ 2) (c.smooth.continuous.pow 2) (c.supp.comp_left (g := fun y : ℝ => y ^ 2) (by simp))
lemma Cut.int (c : Cut w χ) : Integrable fun y => χ y ^ 2 := memLp_one_iff_integrable.1 (c.lp 1)
lemma pw_int {f : Space → ℝ} (h : Integrable f) (q : Space) : Integrable fun y => pw q y * f y :=
  Integrable.bdd_mul (c := 1) h.ofReal (Continuous.aestronglyMeasurable (by fun_prop)) (by simp)
lemma Cut.zero (c : Cut w χ) : prof χ 0 = 1 := by
  simpa [show pt 0 = 0 by ext; simp [pt]] using c.orth 0
lemma Cut.one (c : Cut w χ) : ∫ y, χ y ^ 2 = 1 := by
  apply Complex.ofReal_injective; rw [← integral_complex_ofReal]; /-> ⊢ ∫ (x : Space), ↑(χ x ^ 2) = ↑1 -/ simpa [prof, fourier_pw] using c.zero
lemma Cut.ck (c : Cut w χ) (k : Space) : Integrable fun q => ck q * ‖prof χ (q + k)‖ ^ 2 :=
  (ck_l2 ((plancherel c.int.ofReal (c.lp 2).ofReal).1.comp_measurePreserving (measurePreserving_add_right _ k))
    (fun _ => fourier_le _ _) one_pos).1

def box : Space → ℝ := (cube 1).indicator fun _ => 1
lemma box_lp (p : ENNReal) : MemLp box p :=
  memLp_indicator_const p (cube_compact 1).measurableSet 1 (.inr (cube_compact 1).measure_lt_top.ne)
lemma box_int : Integrable box := memLp_one_iff_integrable.1 (box_lp 1)
lemma box_one : ∫ y, box y = 1 := by
  rw [box, integral_indicator_const _ (cube_compact 1).measurableSet, Measure.real, cube_vol zero_le_one]; /-> ⊢ (ENNReal.ofReal (1 ^ 3)).toReal • 1 = 1 -/ simp
lemma hat_bk {u : ℝ} (hu : 0 < u) (q : Space) : hat (bk u 1) q = u ^ 3 * 𝓕 (fun y => (box y : ℂ)) q := by
  rw [hat, bk_int hu, fourier_pw, ← integral_indicator (cube_compact 1).measurableSet, Complex.real_smul,
    Complex.ofReal_pow]
  --> ⊢ ↑u ^ 3 * ∫ (x : Space), (cube 1).indicator (pw q) x ∂volume = ↑u ^ 3 * ∫ (x : Space), pw q x * ↑(box x)
  congr 2; funext y; /-> y : Space  ⊢ (cube 1).indicator (pw q) y = pw q y * ↑(box y) -/ by_cases h : y ∈ cube 1 <;> simp [box, h]
lemma box_nn : nn (𝓕 fun y => (box y : ℂ)) = 1 := by
  refine (plancherel box_int.ofReal (box_lp 2).ofReal).2.trans (Eq.trans ?_ box_one)
  --> ⊢ (nn fun x => ↑(box x)) = ∫ (y : Space), box y
  rw [nn]; congr 1; funext y; /-> y : Space  ⊢ ‖↑(box y)‖ ^ 2 = box y -/ by_cases h : y ∈ cube 1 <;> simp [box, h]

lemma Cut.close (c : Cut w χ) (w0 : 0 < w) (w1 : w ≤ 1 / 2) :
    (∀ q, ‖prof χ q - 𝓕 (fun y => (box y : ℂ)) q‖ ≤ 28 * w) ∧
      MemLp (fun q => prof χ q - 𝓕 (fun y => (box y : ℂ)) q) 2 ∧
      nn (fun q => prof χ q - 𝓕 (fun y => (box y : ℂ)) q) ≤ 224 * w := by
  let f (y) : ℂ := (χ y ^ 2 - box y : ℝ)
  have fi : Integrable f := (c.int.sub box_int).ofReal
  have e (q) : prof χ q - 𝓕 (fun y => (box y : ℂ)) q = 𝓕 f q := by
    simp only [prof, fourier_pw, f, Complex.ofReal_sub, mul_sub, integral_sub (pw_int c.int q) (pw_int box_int q)]
  have b (y) : ‖f y‖ ≤ (1 + 28 * w) * box y - χ y ^ 2 ∧ ‖f y‖ ≤ 8 := by
    simp only [f, Complex.norm_real]
    --> ⊢ ‖χ y ^ 2 - box y‖ ≤ (1 + 28 * w) * box y - χ y ^ 2 ∧ ‖χ y ^ 2 - box y‖ ≤ 8
    by_cases h : y ∈ cube 1
    --> h : y ∈ cube 1
    · simp only [box, Set.indicator_of_mem h, norm_eq_abs, abs_le]
      --> ⊢ (-((1 + 28 * w) * 1 - χ y ^ 2) ≤ χ y ^ 2 - 1 ∧ χ y ^ 2 - 1 ≤ (1 + 28 * w) * 1 - χ y ^ 2) ∧ -8 ≤ χ y ^ 2 - 1 ∧ χ y ^ 2 - 1 ≤ 8
      and_intros <;> linarith [c.le y, sq_nonneg (χ y)]
    --> h : y ∉ cube 1
    · simp [box, h, not_not.1 (mt (c.inside y) h)]
  have l1 : ∫ y, ‖f y‖ ≤ 28 * w := by
    refine (integral_mono fi.norm ((box_int.const_mul _).sub c.int) fun y => (b y).1).trans_eq ?_
    --> ⊢ ∫ (x : Space), ((fun x => (1 + 28 * w) * box x) - fun y => χ y ^ 2) x = 28 * w
    rw [integral_sub' (box_int.const_mul _) c.int, integral_const_mul, box_one, c.one]; /-> ⊢ (1 + 28 * w) * 1 - 1 = 28 * w -/ ring
  obtain ⟨p1, p2⟩ := plancherel fi ((c.lp 2).sub (box_lp 2)).ofReal
  --> p1 : MemLp (𝓕 f) 2 volume;  p2 : nn (𝓕 f) = nn f
  simp only [e]
  --> ⊢ (∀ (q : Space), ‖𝓕 f q‖ ≤ 28 * w) ∧ MemLp (fun q => 𝓕 f q) 2 volume ∧ (nn fun q => 𝓕 f q) ≤ 224 * w
  refine ⟨fun q => (fourier_le f q).trans l1, p1, p2.trans_le ?_⟩
  --> ⊢ nn f ≤ 224 * w
  refine (integral_mono_of_nonneg (.of_forall fun _ => sq_nonneg _) (fi.norm.const_mul 8)
    (.of_forall fun y => ?_)).trans (by rw [integral_const_mul]; /-> ⊢ 8 * ∫ (a : Space), ‖f a‖ ≤ 224 * w -/ linarith)
  --> y : Space  ⊢ ‖f y‖ ^ 2 ≤ (fun x => 8 * ‖f x‖) y
  dsimp only; /-> ⊢ ‖f y‖ ^ 2 ≤ 8 * ‖f y‖ -/ nlinarith [(b y).2, norm_nonneg (f y)]

lemma Cut.ip (c : Cut w χ) (k l : Space) : ip (fun y => pw k y * χ y) (fun y => pw l y * χ y) = prof χ (l - k) := by
  rw [EG.ip, prof, fourier_pw]; congr 1; funext y; simp [conj_pw, sub_eq_add_neg, pw_add]; /-> y : Space  ⊢ pw (-k) y * ↑(χ y) * (pw l y * ↑(χ y)) = pw l y * pw (-k) y * ↑(χ y) ^ 2 -/ ring

lemma Cut.kin (c : Cut w χ) (k : Space) :
    ∑ l, nn (fun y => fderiv ℝ (fun y => pw k y * χ y) y (EuclideanSpace.single l 1)) ≤
      4 * π ^ 2 * ‖k‖ ^ 2 + 3 * (wall / w) := by
  have e (y v) : ‖fderiv ℝ (fun y => pw k y * χ y) y v‖ ^ 2 = 4 * π ^ 2 * inner ℝ k v ^ 2 * χ y ^ 2 + fderiv ℝ χ y v ^ 2 := by
    have a : HasFDerivAt (fun y => pw y k) _ y := (((Complex.ofRealCLM.hasFDerivAt.comp y
      ((innerSL ℝ k).hasFDerivAt.const_mul (-2 * π))).mul_const Complex.I).cexp :)
    --> a : HasFDerivAt (fun y => pw y k) (Complex.exp ((⇑Complex.ofRealCLM ∘ fun y => -2 * π * ((innerSL ℝ) k) y) y * Complex.I) • Complex.I • Complex.ofRealCLM ∘SL ((-2 * π) • (innerSL ℝ) k)) y
    have b : HasFDerivAt (fun y => pw y k * χ y) _ y :=
      (a.mul (Complex.ofRealCLM.hasFDerivAt.comp y (c.smooth.differentiable (by simp) y).hasFDerivAt) :)
    --> b : HasFDerivAt (fun y => pw y k * ↑(χ y)) (pw y k • Complex.ofRealCLM ∘SL fderiv ℝ χ y + (⇑Complex.ofRealCLM ∘ χ) y • Complex.exp ((⇑Complex.ofRealCLM ∘ fun y => -2 * π * ((innerSL ℝ) k) y) y * Complex.I) • Complex.I • Complex.ofRealCLM ∘SL ((-2 * π) • (innerSL ℝ) k)) y
    have : fderiv ℝ (fun y => pw k y * χ y) y v =
        pw y k * (fderiv ℝ χ y v + (-2 * π * inner ℝ k v * χ y : ℝ) * Complex.I) := by
      simp only [pw_comm k]; rw [b.fderiv]; simp [pw, ex]; /-> ⊢ Complex.exp (-(2 * ↑π * ↑(inner ℝ k y) * Complex.I)) * ↑((fderiv ℝ χ y) v) + -(↑(χ y) * (Complex.exp (-(2 * ↑π * ↑(inner ℝ k y) * Complex.I)) * (Complex.I * (2 * ↑π * ↑(inner ℝ k v))))) = Complex.exp (-(2 * ↑π * ↑(inner ℝ k y) * Complex.I)) * (↑((fderiv ℝ χ y) v) + -(2 * ↑π * ↑(inner ℝ k v) * ↑(χ y) * Complex.I)) -/ ring
    rw [this, norm_mul, norm_pw, one_mul, Complex.sq_norm, Complex.normSq_add_mul_I]; /-> ⊢ (fderiv ℝ χ y) v ^ 2 + (-2 * π * inner ℝ k v * χ y) ^ 2 = … -/ ring
  calc _ ≤ ∑ l, (4 * π ^ 2 * ‖k l‖ ^ 2 + wall / w) := Finset.sum_le_sum fun l _ => by
        --> l : Fin 3;  x✝ : l ∈ Finset.univ  ⊢ (nn …) ≤ 4 * π ^ 2 * ‖k.ofLp l‖ ^ 2 + wall / w
        simp only [nn, e]
        --> ⊢ ∫ (x : Space), 4 * π ^ 2 * inner ℝ k (EuclideanSpace.single l 1) ^ 2 * χ x ^ 2 + (fderiv ℝ χ x) (EuclideanSpace.single l 1) ^ 2 ≤ …
        rw [integral_add (c.int.const_mul _) (((c.smooth.continuous_fderiv (by simp)).clm_apply
          continuous_const).memLp_of_hasCompactSupport (c.supp.fderiv_apply ℝ _)).integrable_sq, integral_const_mul, c.one]
        --> ⊢ … * 1 + ∫ (a : Space), (fderiv ℝ χ a) (EuclideanSpace.single l 1) ^ 2 ≤ …
        exact add_le_add (by simp [EuclideanSpace.inner_single_right]) (c.grad l)
    _ = _ := by rw [Finset.sum_add_distrib, ← Finset.mul_sum, ← EuclideanSpace.norm_sq_eq]; /-> ⊢ 4 * π ^ 2 * ‖k‖ ^ 2 + ∑ x, wall / w = 4 * π ^ 2 * ‖k‖ ^ 2 + 3 * (wall / w) -/ simp

lemma Cut.trial (c : Cut w χ) (w0 : 0 < w) (w1 : w ≤ 1 / 2) {N : ℕ} {s : Fin N → Bool} {u g E r : ℝ} (hu : 0 < u)
    (hN : u ^ 3 = N) (hg : 0 ≤ g) (hr : 0 < r) (H : Below s 1 (bk u 1) g E) (z : Fin N → Fin 3 → ℤ)
    (hz : ∀ a b, s a = s b → z a = z b → a = b) (k : Fin N → Space) (hk : ∀ a, k a = (1 - w)⁻¹ • pt (z a)) :
    E ≤ 2 * π ^ 2 * ∑ a, ‖k a‖ ^ 2 + N * (3 / 2 * (wall / w)) +
      g * (N ^ 2 * (2 * r * (28 * w) ^ 2 + 1 / r ^ 2 * (224 * w)) -
        ∑ a, ∑ b ∈ cls s (s a), ∫ q, EG.ck q * ‖prof χ (q + (k a - k b))‖ ^ 2) := by
  have sm := c.smooth
  --> sm : ContDiff ℝ (↑⊤) χ
  have or (a b) (h : s a = s b) : prof χ (k b - k a) = if a = b then 1 else 0 := by
    rw [hk, hk, ← smul_sub, show pt (z b) - pt (z a) = pt (z b - z a) by ext; simp [pt], c.orth]
    --> ⊢ (if z b - z a = 0 then 1 else 0) = if a = b then 1 else 0
    exact if_congr ⟨fun e => hz a b h (sub_eq_zero.1 e).symm, fun e => by simp [e]⟩ rfl rfl
  have o : Orb s fun a y => pw (k a) y * χ y :=
    ⟨fun a => ⟨by fun_prop, (test_real sm c.supp).2.mul_left⟩, fun a b h => by rw [c.ip, or a b h]⟩
  obtain ⟨P, d, p1, e, S⟩ := H.slater (bk_cap hu 1) o fun a y h => c.inside y (by simpa using right_ne_zero_of_mul h)
  --> P : Cfg N → ℝ;  d : Dens P;  p1 : ∫ (x : Cfg N), P x = 1
  --> e : E ≤ (1 / 2 * ∑ a, ∑ l, nn fun y => (fderiv ℝ (fun y => pw (k a) y * ↑(χ y)) y) (EuclideanSpace.single l 1)) + g * ∫ (x : Cfg N), pot (bk u 1) cb x * P x
  --> S : ∀ (f : Space → ℂ), Continuous f → ∫ (x : Cfg N), ‖∑ i, f (x i)‖ ^ 2 * P x = ∑ a, nn (f * fun y => pw (k a) y * ↑(χ y)) + (‖∑ a, EG.ip (fun y => pw (k a) y * ↑(χ y)) (f * fun y => pw (k a) y * ↑(χ y))‖ ^ 2 - ∑ a, ∑ b, if s b = s a then ‖EG.ip (fun y => pw (k b) y * ↑(χ y)) (f * fun y => pw (k a) y * ↑(χ y))‖ ^ 2 else 0)
  obtain ⟨sb, -, m, -⟩ := d.master p1 (bk_cap hu 1)
  --> sb : Bd (Sq (bk u 1) P)
  --> m : ∫ (x : Cfg N), pot (bk u 1) cb x * P x = ∫ (t : ℝ) in Set.Ioi 0, Et (bk u 1) P t
  obtain ⟨c1, c2, c3⟩ := c.close w0 w1
  --> c1 : ∀ (q : Space), ‖prof χ q - 𝓕 (fun y => ↑(box y)) q‖ ≤ 28 * w
  --> c2 : MemLp (fun q => prof χ q - 𝓕 (fun y => ↑(box y)) q) 2 volume
  --> c3 : (nn fun q => prof χ q - 𝓕 (fun y => ↑(box y)) q) ≤ 224 * w
  obtain ⟨h1, h2⟩ := ck_l2 c2 c1 hr
  --> h1 : Integrable (fun q => EG.ck q * ‖prof χ q - 𝓕 (fun y => ↑(box y)) q‖ ^ 2) volume
  --> h2 : ∫ (q : Space), EG.ck q * ‖prof χ q - 𝓕 (fun y => ↑(box y)) q‖ ^ 2 ≤ 2 * r * (28 * w) ^ 2 + 1 / r ^ 2 * nn fun q => prof χ q - 𝓕 (fun y => ↑(box y)) q
  have sq (q) : EG.ck q * (Sq (bk u 1) P q - N) = N ^ 2 * (EG.ck q * ‖prof χ q - 𝓕 (fun y => (box y : ℂ)) q‖ ^ 2) -
      ∑ a, ∑ b ∈ cls s (s a), EG.ck q * ‖prof χ (q + (k a - k b))‖ ^ 2 := by
    rw [Sq, hat_bk hu, ← Complex.ofReal_pow, hN]
    --> ⊢ EG.ck q * ((∫ (x : Cfg N), ‖∑ i, pw q (x i) - ↑↑N * 𝓕 (fun y => ↑(box y)) q‖ ^ 2 * P x) - ↑N) = …
    generalize 𝓕 (fun y => (box y : ℂ)) q = A
    --> A : ℂ
    --> ⊢ EG.ck q * ((∫ (x : Cfg N), ‖∑ i, pw q (x i) - ↑↑N * A‖ ^ 2 * P x) - ↑N) = ↑N ^ 2 * (EG.ck q * ‖prof χ q - A‖ ^ 2) - …
    have S := S (fun y => pw q y - A) (by fun_prop)
    --> S : ∫ (x : Cfg N), ‖∑ i, (pw q (x i) - A)‖ ^ 2 * P x = ∑ a, nn ((fun y => pw q y - A) * fun y => pw (k a) y * ↑(χ y)) + (‖∑ a, EG.ip (fun y => pw (k a) y * ↑(χ y)) ((fun y => pw q y - A) * fun y => pw (k a) y * ↑(χ y))‖ ^ 2 - ∑ a, ∑ b, if s b = s a then ‖EG.ip (fun y => pw (k b) y * ↑(χ y)) ((fun y => pw q y - A) * fun y => pw (k a) y * ↑(χ y))‖ ^ 2 else 0)
    have m1 (k l) : EG.ip (fun y => pw k y * χ y) ((fun y => pw q y - A) * fun y => pw l y * χ y) =
        prof χ (q + (l - k)) - A * prof χ (l - k) := by
      simp only [prof, fourier_pw]
      --> ⊢ … = (∫ (x : Space), pw (q + (l - k)) x * ↑(χ x ^ 2)) - A * ∫ (x : Space), pw (l - k) x * ↑(χ x ^ 2)
      rw [← integral_const_mul, ← integral_sub (pw_int c.int _) ((pw_int c.int _).const_mul _), EG.ip]
      --> ⊢ ∫ (x : Space), (starRingEnd ℂ) (pw k x * ↑(χ x)) * … x = ∫ (a : Space), pw (q + (l - k)) a * ↑(χ a ^ 2) - A * (pw (l - k) a * ↑(χ a ^ 2))
      congr 1; funext y; simp [conj_pw, sub_eq_add_neg, pw_add]; /-> y : Space  ⊢ pw (-k) y * ↑(χ y) * ((pw q y + -A) * (pw l y * ↑(χ y))) = pw q y * (pw l y * pw (-k) y) * ↑(χ y) ^ 2 + -(A * (pw l y * pw (-k) y * ↑(χ y) ^ 2)) -/ ring
    have m2 (l) : nn ((fun y => pw q y - A) * fun y => pw l y * χ y) = 1 + (‖prof χ q - A‖ ^ 2 - ‖prof χ q‖ ^ 2) := by
      have i := (pw_int c.int q).mul_const (conj A)
      --> i : Integrable (fun x => pw q x * ↑(χ x ^ 2) * (starRingEnd ℂ) A) volume
      have := integral_sub (c.int.const_mul (1 + ‖A‖ ^ 2)) (i.re.const_mul 2)
      --> this : ∫ (a : Space), (1 + ‖A‖ ^ 2) * χ a ^ 2 - 2 * RCLike.re (pw q a * ↑(χ a ^ 2) * (starRingEnd ℂ) A) = (∫ (a : Space), (1 + ‖A‖ ^ 2) * χ a ^ 2) - ∫ (a : Space), 2 * RCLike.re (pw q a * ↑(χ a ^ 2) * (starRingEnd ℂ) A)
      rw [integral_const_mul, integral_const_mul, integral_re i, integral_mul_const, ← fourier_pw, ← prof, c.one] at this
      --> this : … = (1 + ‖A‖ ^ 2) * 1 - 2 * RCLike.re (prof χ q * (starRingEnd ℂ) A)
      have n (z : ℂ) : ‖z - A‖ ^ 2 = ‖z‖ ^ 2 + ‖A‖ ^ 2 - 2 * (z * conj A).re := by
        simp only [Complex.sq_norm, Complex.normSq_sub]
      refine Eq.trans ?_ (this.trans (by rw [n, RCLike.re_to_complex]; /-> ⊢ (1 + ‖A‖ ^ 2) * 1 - 2 * (prof χ q * (starRingEnd ℂ) A).re = 1 + (‖prof χ q‖ ^ 2 + ‖A‖ ^ 2 - 2 * (prof χ q * (starRingEnd ℂ) A).re - ‖prof χ q‖ ^ 2) -/ ring))
      --> ⊢ … = ∫ (a : Space), (1 + ‖A‖ ^ 2) * χ a ^ 2 - 2 * RCLike.re (pw q a * ↑(χ a ^ 2) * (starRingEnd ℂ) A)
      rw [nn]; congr 1; funext y
      --> y : Space
      --> ⊢ ‖… y‖ ^ 2 = (1 + ‖A‖ ^ 2) * χ y ^ 2 - 2 * RCLike.re (pw q y * ↑(χ y ^ 2) * (starRingEnd ℂ) A)
      simp [mul_pow, n, -Complex.ofReal_pow]; /-> ⊢ (1 + ‖A‖ ^ 2 - 2 * ((pw q y).re * A.re + (pw q y).im * A.im)) * χ y ^ 2 = (1 + ‖A‖ ^ 2) * χ y ^ 2 - 2 * ((pw q y).re * χ y ^ 2 * A.re + (pw q y).im * χ y ^ 2 * A.im) -/ ring
    have m3 (a b) : (if s b = s a then ‖prof χ (q + (k a - k b)) - A * prof χ (k a - k b)‖ ^ 2 else 0) =
        (if s b = s a then ‖prof χ (q + (k a - k b))‖ ^ 2 else 0) +
          if b = a then ‖prof χ q - A‖ ^ 2 - ‖prof χ q‖ ^ 2 else 0 := by
      by_cases h : b = a; /-> h : b = a -/ · simp [h, c.zero]
      --> h : ¬b = a
      by_cases e : s b = s a <;> simp [h, e, or b a]
    simp only [m1, m2, m3, sub_self, c.zero, add_zero, mul_one, Finset.sum_add_distrib, Finset.sum_ite_eq',
      Finset.mem_univ, if_true, Finset.sum_sub_distrib, Finset.sum_const, Finset.card_univ, Fintype.card_fin,
      nsmul_eq_mul, ← mul_sub, norm_mul, Complex.norm_natCast] at S
    --> S : ∫ (x : Cfg N), ‖∑ x_1, pw q (x x_1) - ↑N * A‖ ^ 2 * P x = ↑N + ↑N * (‖prof χ q - A‖ ^ 2 - ‖prof χ q‖ ^ 2) + ((↑N * ‖prof χ q - A‖) ^ 2 - ((∑ x, ∑ x_1, if s x_1 = s x then ‖prof χ (q + (k x - k x_1))‖ ^ 2 else 0) + ↑N * (‖prof χ q - A‖ ^ 2 - ‖prof χ q‖ ^ 2)))
    simp only [Complex.ofReal_natCast, S, ← Finset.mul_sum]
    --> ⊢ EG.ck q * (↑N + ↑N * (‖prof χ q - A‖ ^ 2 - ‖prof χ q‖ ^ 2) + ((↑N * ‖prof χ q - A‖) ^ 2 - ((∑ x, ∑ x_1, if s x_1 = s x then ‖prof χ (q + (k x - k x_1))‖ ^ 2 else 0) + ↑N * (‖prof χ q - A‖ ^ 2 - ‖prof χ q‖ ^ 2))) - ↑N) = … - EG.ck q * ∑ i, ∑ i_1 ∈ cls s (s i), ‖prof χ (q + (k i - k i_1))‖ ^ 2
    simp only [cls, Finset.sum_filter]; /-> ⊢ … = … - EG.ck q * ∑ i, ∑ a, if s a = s i then ‖prof χ (q + (k i - k a))‖ ^ 2 else 0 -/ ring
  have I (a) (_ : a ∈ Finset.univ) := integrable_finsetSum (cls s (s a)) fun b _ => c.ck (k a - k b)
  --> I : ∀ a ∈ Finset.univ, Integrable (fun a_1 => ∑ i ∈ cls s (s a), EG.ck a_1 * ‖prof χ (a_1 + (k a - k i))‖ ^ 2) volume
  have F := (gh_fubini (sb.sub (.const N)).1 (by simp only [sq]; exact (h1.const_mul _).sub (integrable_finsetSum _ I))).2
  --> F : ∫ (t : ℝ) in Set.Ioi 0, ∫ (q : Space), gh t q * (Sq (bk u 1) P q - ↑N) = ∫ (q : Space), EG.ck q * (Sq (bk u 1) P q - ↑N)
  simp only [sq] at F
  --> F : … = ∫ (q : Space), ↑N ^ 2 * (EG.ck q * ‖prof χ q - 𝓕 (fun y => ↑(box y)) q‖ ^ 2) - ∑ a, ∑ b ∈ cls s (s a), EG.ck q * ‖prof χ (q + (k a - k b))‖ ^ 2
  rw [integral_sub (h1.const_mul _) (integrable_finsetSum _ I), integral_finsetSum _ I, integral_const_mul] at F
  --> F : … = (↑N ^ 2 * ∫ (a : Space), EG.ck a * ‖prof χ a - 𝓕 (fun y => ↑(box y)) a‖ ^ 2) - ∑ i, ∫ (a : Space), ∑ i_1 ∈ cls s (s i), EG.ck a * ‖prof χ (a + (k i - k i_1))‖ ^ 2
  rw [m.trans F] at e
  --> e : E ≤ … + g * ((↑N ^ 2 * ∫ (a : Space), EG.ck a * ‖prof χ a - 𝓕 (fun y => ↑(box y)) a‖ ^ 2) - ∑ i, ∫ (a : Space), ∑ i_1 ∈ cls s (s i), EG.ck a * ‖prof χ (a + (k i - k i_1))‖ ^ 2)
  refine e.trans (add_le_add ?_ (mul_le_mul_of_nonneg_left (sub_le_sub (by grw [h2, c3])
    (Finset.sum_le_sum fun a _ => (integral_finsetSum _ fun b _ => c.ck _).ge)) hg))
  --> ⊢ (1 / 2 * ∑ a, ∑ l, nn fun y => (fderiv ℝ (fun y => pw (k a) y * ↑(χ y)) y) (EuclideanSpace.single l 1)) ≤ …
  grw [Finset.sum_le_sum fun a _ => c.kin (k a)]
  --> ⊢ 1 / 2 * ∑ i, (4 * π ^ 2 * ‖k i‖ ^ 2 + 3 * (wall / w)) ≤ 2 * π ^ 2 * ∑ a, ‖k a‖ ^ 2 + ↑N * (3 / 2 * (wall / w))
  simp [Finset.sum_add_distrib, ← Finset.mul_sum]; /-> ⊢ 2⁻¹ * (4 * π ^ 2 * ∑ i, ‖k i‖ ^ 2 + ↑N * (3 * (wall / w))) ≤ 2 * π ^ 2 * ∑ i, ‖k i‖ ^ 2 + ↑N * (3 / 2 * (wall / w)) -/ linarith

end EG
end

/-! Filling the Fermi ball with lattice points, and Fatou's lemma for Riemann sums. -/
noncomputable section
open MeasureTheory Real Filter Topology Function
namespace EG
variable {h : ℝ}
abbrev Z3 := Fin 3 → ℤ
def fl (h : ℝ) (p : Space) : Z3 := fun k => ⌊p k / h⌋

lemma fl_near (h0 : 0 < h) (p : Space) : ‖h • pt (fl h p) - p‖ ≤ 2 * h := by
  have a (k) : ‖(h • pt (fl h p) - p) k‖ ^ 2 ≤ h ^ 2 := by
    have := Int.sub_floor_div_mul_nonneg (p k) h0
    --> this : 0 ≤ p.ofLp k - ↑⌊p.ofLp k / h⌋ * h
    have := Int.sub_floor_div_mul_lt (p k) h0
    --> this : p.ofLp k - ↑⌊p.ofLp k / h⌋ * h < h
    simp [pt, fl]; /-> ⊢ (h * ↑⌊p.ofLp k / h⌋ - p.ofLp k) ^ 2 ≤ h ^ 2 -/ nlinarith
  rw [← sq_le_sq₀ (norm_nonneg _) (by positivity), EuclideanSpace.norm_sq_eq, Fin.sum_univ_three]
  --> ⊢ ‖(h • pt (fl h p) - p).ofLp 0‖ ^ 2 + ‖(h • pt (fl h p) - p).ofLp 1‖ ^ 2 + ‖(h • pt (fl h p) - p).ofLp 2‖ ^ 2 ≤ (2 * h) ^ 2
  linarith [a 0, a 1, a 2, sq_nonneg h]

lemma step_int (h0 : 0 < h) (S : Finset Z3) (F : Z3 → ℝ) :
    Integrable (fun p => if fl h p ∈ S then F (fl h p) else 0) ∧
      ∫ p, (if fl h p ∈ S then F (fl h p) else 0) = h ^ 3 * ∑ z ∈ S, F z := …  -- left out, as it's proved elsewhere

def qd (R h : ℝ) : ℝ := 4 * π * (4 * h ^ 2 * R ^ 3 / 3 + 4 * h * R ^ 4 / 4 + 1 * R ^ 5 / 5)

lemma fill (h0 : 0 < h) {R R' : ℝ} (r0 : 0 ≤ R) (r1 : R ≤ R') {K : ℕ} (k1 : vb R < h ^ 3 * (K + 1))
    (k2 : h ^ 3 * K ≤ vb R') : ∃ S : Finset Z3, S.card = K ∧ (∀ p, ‖p‖ + 4 * h < R → fl h p ∈ S) ∧
      h ^ 3 * ∑ z ∈ S, ‖h • pt z‖ ^ 2 ≤ qd (R' + 4 * h) h := by
  have fin (r : ℝ) : ∃ S : Finset Z3, ∀ z, z ∈ S ↔ ‖h • pt z‖ < r := by
    refine Set.Finite.exists_finset (s := {z | ‖h • pt z‖ < r})
      ((Set.Finite.pi' fun _ => Set.finite_Icc (-⌈r / h⌉) ⌈r / h⌉).subset fun z hz k => abs_le.1 ?_)
    --> z : Fin 3 → ℤ;  hz : z ∈ {z | ‖h • pt z‖ < r};  k : Fin 3  ⊢ |z k| ≤ ⌈r / h⌉
    have : h * |(z k : ℝ)| ≤ r := by
      simpa [pt, abs_of_pos h0] using (PiLp.norm_apply_le (h • pt z) k).trans (le_of_lt hz)
    exact_mod_cast ((le_div_iff₀' h0).2 this).trans (Int.le_ceil _)
  obtain ⟨A, hA⟩ := fin (R - 2 * h)
  --> A : Finset Z3;  hA : ∀ (z : Z3), z ∈ A ↔ ‖h • pt z‖ < R - 2 * h
  obtain ⟨B, hB⟩ := fin (R' + 2 * h)
  --> B : Finset Z3;  hB : ∀ (z : Z3), z ∈ B ↔ ‖h • pt z‖ < R' + 2 * h
  have n (p) := abs_le.1 ((abs_norm_sub_norm_le _ _).trans (fl_near h0 p))
  --> n : ∀ (p : Space), -(2 * h) ≤ ‖h • pt (fl h p)‖ - ‖p‖ ∧ ‖h • pt (fl h p)‖ - ‖p‖ ≤ 2 * h
  have a := integral_mono (step_int h0 A fun _ => 1).1 (bl_int R) fun p => by
    --> p : Space  ⊢ (if fl h p ∈ A then 1 else 0) ≤ bl R p
    obtain ⟨_, _⟩ := n p; simp only [hA, bl]; /-> left✝ : -(2 * h) ≤ ‖h • pt (fl h p)‖ - ‖p‖;  right✝ : ‖h • pt (fl h p)‖ - ‖p‖ ≤ 2 * h  ⊢ (if ‖h • pt (fl h p)‖ < R - 2 * h then 1 else 0) ≤ if ‖p‖ < R then 1 else 0 -/ split_ifs <;> linarith
  --> a : (∫ (x : Space), if fl h x ∈ A then 1 else 0) ≤ ∫ (x : Space), bl R x
  have b := integral_mono (bl_int R') (step_int h0 B fun _ => 1).1 fun p => by
    --> p : Space  ⊢ bl R' p ≤ if fl h p ∈ B then 1 else 0
    obtain ⟨_, _⟩ := n p; simp only [hB, bl]; /-> left✝ : -(2 * h) ≤ ‖h • pt (fl h p)‖ - ‖p‖;  right✝ : ‖h • pt (fl h p)‖ - ‖p‖ ≤ 2 * h  ⊢ (if ‖p‖ < R' then 1 else 0) ≤ if ‖h • pt (fl h p)‖ < R' + 2 * h then 1 else 0 -/ split_ifs <;> linarith
  --> b : ∫ (x : Space), bl R' x ≤ ∫ (x : Space), if fl h x ∈ B then 1 else 0
  rw [(step_int h0 _ fun _ => 1).2, bl_integral (by linarith), Finset.sum_const, nsmul_one] at a b
  --> a : h ^ 3 * ↑A.card ≤ vb R;  b : vb R' ≤ h ^ 3 * ↑B.card
  replace a : A.card < K + 1 := by exact_mod_cast lt_of_mul_lt_mul_left (a.trans_lt k1) (by positivity)
  replace b : K ≤ B.card := by exact_mod_cast le_of_mul_le_mul_left (k2.trans b) (by positivity)
  obtain ⟨S, s1, s2, s3⟩ := Finset.exists_subsuperset_card_eq (s := A) (t := B)
    (fun z => by rw [hA, hB]; intro; linarith) (Nat.le_of_lt_succ a) b
  --> S : Finset Z3;  s1 : A ⊆ S;  s2 : S ⊆ B;  s3 : S.card = K
  obtain ⟨q1, q2⟩ := quad_ball (R := R' + 4 * h) (by linarith) (4 * h ^ 2) (4 * h) 1
  --> q1 : Integrable (fun q => (4 * h ^ 2 + 4 * h * ‖q‖ + 1 * ‖q‖ ^ 2) * bl (R' + 4 * h) q) volume
  --> q2 : ∫ (q : Space), (4 * h ^ 2 + 4 * h * ‖q‖ + 1 * ‖q‖ ^ 2) * bl (R' + 4 * h) q = 4 * π * (4 * h ^ 2 * (R' + 4 * h) ^ 3 / 3 + 4 * h * (R' + 4 * h) ^ 4 / 4 + 1 * (R' + 4 * h) ^ 5 / 5)
  obtain ⟨t1, t2⟩ := step_int h0 S fun z => ‖h • pt z‖ ^ 2
  --> t1 : Integrable (fun p => if fl h p ∈ S then ‖h • pt (fl h p)‖ ^ 2 else 0) volume
  --> t2 : (∫ (p : Space), if fl h p ∈ S then ‖h • pt (fl h p)‖ ^ 2 else 0) = h ^ 3 * ∑ z ∈ S, ‖h • pt z‖ ^ 2
  refine ⟨S, s3, fun p hp => s1 ((hA _).2 (by linarith [(n p).2])), ?_⟩
  --> ⊢ h ^ 3 * ∑ z ∈ S, ‖h • pt z‖ ^ 2 ≤ qd (R' + 4 * h) h
  rw [qd, ← q2, ← t2]
  --> ⊢ (∫ (p : Space), if fl h p ∈ S then ‖h • pt (fl h p)‖ ^ 2 else 0) ≤ ∫ (q : Space), (4 * h ^ 2 + 4 * h * ‖q‖ + 1 * ‖q‖ ^ 2) * bl (R' + 4 * h) q
  refine integral_mono t1 q1 fun p => ?_
  --> p : Space
  --> ⊢ (if fl h p ∈ S then ‖h • pt (fl h p)‖ ^ 2 else 0) ≤ (4 * h ^ 2 + 4 * h * ‖p‖ + 1 * ‖p‖ ^ 2) * bl (R' + 4 * h) p
  obtain ⟨_, _⟩ := n p
  --> left✝ : -(2 * h) ≤ ‖h • pt (fl h p)‖ - ‖p‖;  right✝ : ‖h • pt (fl h p)‖ - ‖p‖ ≤ 2 * h
  dsimp only; split_ifs with c
  --> c : fl h p ∈ S  ⊢ ‖h • pt (fl h p)‖ ^ 2 ≤ (4 * h ^ 2 + 4 * h * ‖p‖ + 1 * ‖p‖ ^ 2) * bl (R' + 4 * h) p
  · rw [bl, if_pos (by linarith [(hB _).1 (s2 c)])]; /-> ⊢ ‖h • pt (fl h p)‖ ^ 2 ≤ (4 * h ^ 2 + 4 * h * ‖p‖ + 1 * ‖p‖ ^ 2) * 1 -/ nlinarith [norm_nonneg (h • pt (fl h p))]
  --> c : fl h p ∉ S  ⊢ 0 ≤ (4 * h ^ 2 + 4 * h * ‖p‖ + 1 * ‖p‖ ^ 2) * bl (R' + 4 * h) p
  · exact mul_nonneg (by positivity) (bl_nonneg _ _)

/-- The lower limit of `u` is at least `a`. -/
def LI (u : ℕ → ℝ) (a : ℝ) : Prop := ∀ c < a, ∀ᶠ n in atTop, c < u n

lemma fatou {f : ℕ → Space → ℝ} {g : Space → ℝ} (f0 : ∀ n x, 0 ≤ f n x) (fi : ∀ n, Integrable (f n))
    (H : ∀ᵐ x, LI (fun n => f n x) (g x)) : LI (fun n => ∫ x, f n x) (∫ x, g x) := fun c hc => by
  --> ⊢ ∀ᶠ (n : ℕ) in atTop, c < (fun n => ∫ (x : Space), f n x) n
  by_cases gi : Integrable g
  swap; /-> gi : ¬Integrable g volume -/ · exact .of_forall fun n => (hc.trans_eq (integral_undef gi)).trans_le (integral_nonneg (f0 n))
  --> gi : Integrable g volume
  have := tendsto_integral_of_dominated_convergence (F := fun n => f n ⊓ g) (f := g) _ (fun n => ((fi n).inf gi).1) gi.norm
    (fun n => .of_forall fun x => by have := f0 n x; simp only [Pi.inf_apply, norm_eq_abs]; /-> n : ℕ;  x : Space;  this : 0 ≤ f n x  ⊢ |min (f n x) (g x)| ≤ |g x| -/ grind)
    (H.mono fun x hx => tendsto_order.2 ⟨fun c hc => (hx c hc).mono fun n hn => lt_min hn hc,
      fun c hc => .of_forall fun n => min_lt_of_right_lt hc⟩)
  --> this : Tendsto (fun n => ∫ (a : Space), (f n ⊓ g) a ∂volume) atTop (𝓝 (∫ (a : Space), g a ∂volume))
  exact (this.eventually_const_lt hc).mono fun n hn => hn.trans_le (integral_mono ((fi n).inf gi) (fi n) inf_le_left)

lemma riemann {h : ℕ → ℝ} (h0 : ∀ n, 0 < h n) (hh : Tendsto h atTop (𝓝 0)) {R : ℝ} {S : ℕ → Finset Z3}
    (hS : ∀ n p, ‖p‖ + 4 * h n < R → fl (h n) p ∈ S n) {F : ℕ → Z3 → ℝ} (f0 : ∀ n z, 0 ≤ F n z) {g : Space → ℝ}
    (H : ∀ᵐ p, LI (fun n => F n (fl (h n) p)) (g p)) : LI (fun n => h n ^ 3 * ∑ z ∈ S n, F n z) (∫ p, bl R p * g p) := by
  simp only [← (step_int (h0 _) _ _).2]
  --> ⊢ LI (fun n => ∫ (p : Space), if fl (h n) p ∈ S n then F n (fl (h n) p) else 0) (∫ (p : Space), bl R p * g p)
  refine fatou (fun n p => ite_nonneg (f0 _ _) le_rfl) (fun n => (step_int (h0 n) _ _).1) (H.mono fun p hp c hc => ?_)
  --> p : Space;  hp : LI (fun n => F n (fl (h n) p)) (g p);  c : ℝ;  hc : c < bl R p * g p
  --> ⊢ ∀ᶠ (n : ℕ) in atTop, c < (fun n => if fl (h n) p ∈ S n then F n (fl (h n) p) else 0) n
  unfold bl at hc; split_ifs at hc with r
  --> r : ‖p‖ < R;  hc : c < 1 * g p
  · filter_upwards [hp c (by linarith), hh.eventually_lt_const (u := (R - ‖p‖) / 4) (by linarith)] with n a b
    --> n : ℕ;  a : c < F n (fl (h n) p);  b : h n < (R - ‖p‖) / 4
    --> ⊢ c < if fl (h n) p ∈ S n then F n (fl (h n) p) else 0
    rwa [if_pos (hS n p (by linarith))]
  --> r : ¬‖p‖ < R;  hc : c < 0 * g p
  · exact .of_forall fun n => (hc.trans_eq (zero_mul _)).trans_le (ite_nonneg (f0 _ _) le_rfl)

lemma dirac_double {R : ℝ} (hR : 0 ≤ R) : ∫ p, bl R p * ∫ p', bl R p' * ck (p' - p) = 2 * π * R ^ 4 := by
  have I : Integrable (uncurry fun q p => ck q * (bl R p * bl R (p + q))) (volume.prod volume) := by
    refine (integrable_prod_iff (Measurable.aestronglyMeasurable (by fun_prop))).2
      ⟨.of_forall fun q => (ov_int R q).const_mul (ck q), ?_⟩
    --> ⊢ Integrable (fun x => ∫ (y : Space), ‖uncurry (fun q p => ck q * (bl R p * bl R (p + q))) (x, y)‖) volume
    simp only [uncurry, norm_mul, norm_of_nonneg (ck_nonneg _), norm_of_nonneg (bl_nonneg _ _), integral_const_mul]
    --> ⊢ Integrable (fun x => ck x * ∫ (a : Space), bl R a * bl R (a + x)) volume
    exact (dirac_int hR).1
  simp only [← (dirac_int hR).2, ov, ← integral_const_mul, integral_integral_swap I]
  --> ⊢ ∫ (p : Space) (a : Space), bl R p * (bl R a * ck (a - p)) = ∫ (y : Space) (x : Space), ck x * (bl R y * bl R (y + x))
  congr 1; funext p
  --> p : Space
  --> ⊢ ∫ (a : Space), bl R p * (bl R a * ck (a - p)) = ∫ (x : Space), ck x * (bl R p * bl R (p + x))
  rw [← integral_add_left_eq_self _ p]; congr 1; funext q; simp; /-> q : Space  ⊢ bl R p * (bl R (p + q) * ck q) = ck q * (bl R p * bl R (p + q)) -/ ring

lemma assign {N : ℕ} (s : Fin N → Bool) (S : Bool → Finset Z3) (h : ∀ b, (S b).card = (cls s b).card) :
    ∃ z : Fin N → Z3, (∀ a b, s a = s b → z a = z b → a = b) ∧
      ∀ b (F : Z3 → ℝ), ∑ a ∈ cls s b, F (z a) = ∑ z ∈ S b, F z := by
  have e (b) := Finset.equivOfCardEq (h b).symm
  --> e : (b : Bool) → ↥(cls s b) ≃ ↥(S b)
  let z (a) : Z3 := e (s a) ⟨a, by simp [cls]⟩
  have k (b) (a : cls s b) : z a = e b a := by
    obtain ⟨a, h⟩ := a
    --> a : Fin N;  h : a ∈ cls s b  ⊢ z ↑⟨a, h⟩ = ↑((e b) ⟨a, h⟩)
    obtain rfl : s a = b := by simpa [cls] using h
    --> ⊢ z ↑⟨a, h⟩ = ↑((e (s a)) ⟨a, h⟩)
    rfl
  refine ⟨z, fun a b h c => ?_, fun b F => ?_⟩
  --> a b : Fin N;  h : s a = s b;  c : z a = z b  ⊢ a = b
  · exact congrArg Subtype.val ((e (s a)).injective (Subtype.ext (c.trans (k (s a) ⟨b, by simp [cls, h]⟩))))
  --> b : Bool;  F : Z3 → ℝ
  · rw [← Finset.sum_coe_sort, ← Finset.sum_coe_sort (S b)]
    --> ⊢ ∑ i, F (z ↑i) = ∑ i, F ↑i
    exact Fintype.sum_equiv (e b) _ _ fun a => by rw [k]

end EG
end

/-! The upper bound. -/
noncomputable section
open MeasureTheory Real Filter Topology Function
open scoped FourierTransform
namespace EG

def xch (χ : Space → ℝ) (e : ℝ) (d : Space) : ℝ := ∫ q, ck (e • q + d) * ‖prof χ q‖ ^ 2
lemma xch_nonneg (χ : Space → ℝ) (e : ℝ) (d : Space) : 0 ≤ xch χ e d :=
  integral_nonneg fun _ => mul_nonneg (ck_nonneg _) (sq_nonneg _)
lemma Cut.xch_eq {w e : ℝ} {χ : Space → ℝ} (c : Cut w χ) (k d : Space) (h : d = -(e • k)) :
    Integrable (fun q => EG.ck (e • q + d) * ‖prof χ q‖ ^ 2) ∧
      xch χ e d = (e ^ 2)⁻¹ * ∫ q, EG.ck q * ‖prof χ (q + k)‖ ^ 2 := by
  have a (q) : EG.ck (e • q + d) * ‖prof χ q‖ ^ 2 = (e ^ 2)⁻¹ * (EG.ck (q - k) * ‖prof χ (q - k + k)‖ ^ 2) := by
    rw [h, ← sub_eq_add_neg, ← smul_sub]; simp [EG.ck, norm_smul, mul_pow]; /-> ⊢ (‖q - k‖ ^ 2)⁻¹ * (e ^ 2)⁻¹ * (π⁻¹ * 2⁻¹) * ‖prof χ q‖ ^ 2 = (e ^ 2)⁻¹ * ((‖q - k‖ ^ 2)⁻¹ * (π⁻¹ * 2⁻¹) * ‖prof χ q‖ ^ 2) -/ ring
  simp only [xch, a, integral_const_mul]
  --> ⊢ Integrable (fun q => (e ^ 2)⁻¹ * (EG.ck (q - k) * ‖prof χ (q - k + k)‖ ^ 2)) volume ∧ (e ^ 2)⁻¹ * ∫ (a : Space), EG.ck (a - k) * ‖prof χ (a - k + k)‖ ^ 2 = …
  exact ⟨((c.ck k).comp_sub_right k).const_mul _,
    congrArg _ (integral_sub_right_eq_self (fun q => EG.ck q * ‖prof χ (q + k)‖ ^ 2) k)⟩

def mesh (e : ℝ) : ℝ := e ^ 2 / (1 - e ^ 3)
def cost (R : Bool → ℝ) (l e : ℝ) : ℝ :=
  2 * π ^ 2 * ∑ b, qd ((R b + e ^ 2) / (1 - e ^ 3) + 4 * mesh e) (mesh e) + (3 / 2 * wall + 1792 * l) * e
def xsum (χ : Space → ℝ) (e : ℝ) (S : Finset Z3) : ℝ :=
  mesh e ^ 3 * ∑ z ∈ S, mesh e ^ 3 * ∑ y ∈ S, xch χ (e ^ 2) (mesh e • pt y - mesh e • pt z)
/-- The energy per electron of `u ^ 3` electrons at unit density and coupling `l` is at least `E`. -/
def Holds (R : Bool → ℝ) (l E u : ℝ) : Prop := ∃ (N : ℕ) (s : Fin N → Bool), u ^ 3 = N ∧
  (∀ b, |(cls s b).card - vb (R b) * N| < 1) ∧ Below s 1 (bk u 1) (l * u) (E * u ^ 5)
lemma half_cube {e : ℝ} (e0 : 0 < e) (e1 : e ≤ 1 / 2) : e ^ 3 ≤ 1 / 2 := by grw [e1]; /-> ⊢ (1 / 2) ^ 3 ≤ 1 / 2 -/ norm_num

variable {R : Bool → ℝ} {l E : ℝ}
lemma upper_step (hR : ∀ b, 0 ≤ R b) (hl : 0 < l) {e : ℝ} (e0 : 0 < e) (e1 : e ≤ 1 / 2) (H : Holds R l E (e⁻¹ ^ 2)) :
    ∃ χ, Cut (e ^ 3) χ ∧ ∃ S : Bool → Finset Z3, (∀ b p, ‖p‖ + 4 * mesh e < R b → fl (mesh e) p ∈ S b) ∧
      E ≤ cost R l e - l * (1 - e ^ 3) ^ 6 * ∑ b, xsum χ e (S b) := by
  obtain ⟨N, s, hN, hs, H⟩ := H
  --> N : ℕ;  s : Fin N → Bool;  hN : (e⁻¹ ^ 2) ^ 3 = ↑N
  --> hs : ∀ (b : Bool), |↑(cls s b).card - vb (R b) * ↑N| < 1
  --> H : Below s 1 (bk (e⁻¹ ^ 2) 1) (l * e⁻¹ ^ 2) (E * (e⁻¹ ^ 2) ^ 5)
  have w1 := half_cube e0 e1
  --> w1 : e ^ 3 ≤ 1 / 2
  have w0 := pow_pos e0 3
  --> w0 : 0 < e ^ 3
  have p0 : 0 < 1 - e ^ 3 := by linarith
  have p1 : 1 - e ^ 3 ≤ 1 := by linarith
  have h0 : 0 < mesh e := by unfold mesh; /-> ⊢ 0 < e ^ 2 / (1 - e ^ 3) -/ positivity
  have h1 : e ^ 2 ≤ mesh e := le_div_self (by positivity) p0 p1
  obtain ⟨χ, c⟩ := exists_cut w0 w1
  --> χ : Space → ℝ;  c : Cut (e ^ 3) χ
  choose S s1 s2 s3 using fun b => fill h0 (hR b) (R' := (R b + e ^ 2) / (1 - e ^ 3)) (K := (cls s b).card)
    (le_trans (by nlinarith) (le_div_self (by nlinarith [hR b]) p0 p1))
    (calc vb (R b) = (e ^ 2) ^ 3 * (vb (R b) * N) := by rw [← hN]; /-> ⊢ vb (R b) = (e ^ 2) ^ 3 * (vb (R b) * (e⁻¹ ^ 2) ^ 3) -/ field_simp
      _ < (e ^ 2) ^ 3 * ((cls s b).card + 1) := by gcongr 1; /-> ⊢ vb (R b) * ↑N < ↑(cls s b).card + 1 -/ linarith [(abs_lt.1 (hs b)).1]
      _ ≤ _ := by gcongr)
    (calc mesh e ^ 3 * (cls s b).card ≤ mesh e ^ 3 * (vb (R b) * N + 4 * π / 3) := by gcongr 1; /-> ⊢ ↑(cls s b).card ≤ vb (R b) * ↑N + 4 * π / 3 -/ linarith [(abs_lt.1 (hs b)).2, two_le_pi]
      _ = 4 * π / 3 * ((R b ^ 3 + (e ^ 2) ^ 3) / (1 - e ^ 3) ^ 3) := by rw [← hN, vb, mesh]; /-> ⊢ (e ^ 2 / (1 - e ^ 3)) ^ 3 * (4 * π / 3 * R b ^ 3 * (e⁻¹ ^ 2) ^ 3 + 4 * π / 3) = … -/ field_simp
      _ ≤ _ := by rw [vb, div_pow]; gcongr; /-> ⊢ R b ^ 3 + (e ^ 2) ^ 3 ≤ (R b + e ^ 2) ^ 3 -/ exact pow_add_pow_le (hR b) (by positivity) (by simp))
  --> S : Bool → Finset Z3;  s1 : ∀ (b : Bool), (S b).card = (cls s b).card
  --> s2 : ∀ (b : Bool) (p : Space), ‖p‖ + 4 * mesh e < R b → fl (mesh e) p ∈ S b
  --> s3 : ∀ (b : Bool), mesh e ^ 3 * ∑ z ∈ S b, ‖mesh e • pt z‖ ^ 2 ≤ qd ((R b + e ^ 2) / (1 - e ^ 3) + 4 * mesh e) (mesh e)
  obtain ⟨z, z1, z2⟩ := assign s S s1
  --> z : Fin N → Z3;  z1 : ∀ (a b : Fin N), s a = s b → z a = z b → a = b
  --> z2 : ∀ (b : Bool) (F : Z3 → ℝ), ∑ a ∈ cls s b, F (z a) = ∑ z ∈ S b, F z
  let k (y : Z3) := (1 - e ^ 3)⁻¹ • pt y
  have mk (y) : mesh e • pt y = e ^ 2 • k y := by simp only [k, mesh, smul_smul, div_eq_mul_inv]
  have T := c.trial w0 w1 (by positivity) hN (by positivity) (inv_pos.2 e0) H z z1 (fun a => k (z a)) fun _ => rfl
  --> T : E * (e⁻¹ ^ 2) ^ 5 ≤ 2 * π ^ 2 * ∑ a, ‖k (z a)‖ ^ 2 + ↑N * (3 / 2 * (wall / e ^ 3)) + l * e⁻¹ ^ 2 * (↑N ^ 2 * (2 * e⁻¹ * (28 * e ^ 3) ^ 2 + 1 / e⁻¹ ^ 2 * (224 * e ^ 3)) - ∑ a, ∑ b ∈ cls s (s a), ∫ (q : Space), ck q * ‖prof χ (q + (k (z a) - k (z b)))‖ ^ 2)
  refine ⟨χ, c, S, s2, ?_⟩
  --> ⊢ E ≤ cost R l e - l * (1 - e ^ 3) ^ 6 * ∑ b, xsum χ e (S b)
  have K : ∑ a, ‖k (z a)‖ ^ 2 ≤ (∑ b, qd ((R b + e ^ 2) / (1 - e ^ 3) + 4 * mesh e) (mesh e)) / e ^ 10 := by
    rw [sum_cls s fun _ a => ‖k (z a)‖ ^ 2, Finset.sum_div]
    --> ⊢ ∑ b, ∑ i ∈ cls s b, ‖k (z i)‖ ^ 2 ≤ ∑ i, qd ((R i + e ^ 2) / (1 - e ^ 3) + 4 * mesh e) (mesh e) / e ^ 10
    refine Finset.sum_le_sum fun b _ => ?_
    --> b : Bool;  x✝ : b ∈ Finset.univ
    --> ⊢ ∑ i ∈ cls s b, ‖k (z i)‖ ^ 2 ≤ qd ((R b + e ^ 2) / (1 - e ^ 3) + 4 * mesh e) (mesh e) / e ^ 10
    rw [z2 b fun y => ‖k y‖ ^ 2, le_div_iff₀ (by positivity)]
    --> ⊢ (∑ z ∈ S b, ‖k z‖ ^ 2) * e ^ 10 ≤ qd ((R b + e ^ 2) / (1 - e ^ 3) + 4 * mesh e) (mesh e)
    refine le_trans ?_ (s3 b)
    --> ⊢ (∑ z ∈ S b, ‖k z‖ ^ 2) * e ^ 10 ≤ mesh e ^ 3 * ∑ z ∈ S b, ‖mesh e • pt z‖ ^ 2
    simp only [mk, norm_smul, mul_pow, norm_eq_abs, sq_abs, ← Finset.mul_sum]
    --> ⊢ (∑ z ∈ S b, ‖k z‖ ^ 2) * e ^ 10 ≤ mesh e ^ 3 * ((e ^ 2) ^ 2 * ∑ i ∈ S b, ‖k i‖ ^ 2)
    grw [← h1]; /-> ⊢ (∑ z ∈ S b, ‖k z‖ ^ 2) * e ^ 10 ≤ (e ^ 2) ^ 3 * ((e ^ 2) ^ 2 * ∑ i ∈ S b, ‖k i‖ ^ 2) -/ exact le_of_eq (by ring)
  have X : ∑ b, xsum χ e (S b) = mesh e ^ 6 / e ^ 4 *
      ∑ a, ∑ b ∈ cls s (s a), ∫ q, ck q * ‖prof χ (q + (k (z a) - k (z b)))‖ ^ 2 := by
    let F (x y) := ∫ q, ck q * ‖prof χ (q + (k x - k y))‖ ^ 2
    have f (x y) : xch χ (e ^ 2) (mesh e • pt y - mesh e • pt x) = ((e ^ 2) ^ 2)⁻¹ * F x y :=
      (c.xch_eq _ _ (by simp [mk, smul_sub])).2
    rw [sum_cls s fun c a => ∑ b ∈ cls s c, F (z a) (z b), Finset.mul_sum]
    --> ⊢ ∑ b, xsum χ e (S b) = ∑ i, mesh e ^ 6 / e ^ 4 * ∑ i_1 ∈ cls s i, ∑ b ∈ cls s i, F (z i_1) (z b)
    refine Finset.sum_congr rfl fun b _ => ?_
    --> b : Bool;  x✝ : b ∈ Finset.univ
    --> ⊢ xsum χ e (S b) = mesh e ^ 6 / e ^ 4 * ∑ i ∈ cls s b, ∑ b ∈ cls s b, F (z i) (z b)
    simp only [z2 b (F _), z2 b fun x => ∑ y ∈ S b, F x y, xsum, f, ← Finset.mul_sum]; /-> ⊢ mesh e ^ 3 * (mesh e ^ 3 * (((e ^ 2) ^ 2)⁻¹ * ∑ i ∈ S b, ∑ i_1 ∈ S b, F i i_1)) = mesh e ^ 6 / e ^ 4 * ∑ z ∈ S b, ∑ y ∈ S b, F z y -/ ring
  grw [K] at T
  --> T : E * (e⁻¹ ^ 2) ^ 5 ≤ 2 * π ^ 2 * ((∑ b, qd ((R b + e ^ 2) / (1 - e ^ 3) + 4 * mesh e) (mesh e)) / e ^ 10) + ↑N * (3 / 2 * (wall / e ^ 3)) + …
  rw [← le_div_iff₀ (by positivity)] at T
  --> T : E ≤ (… + …) / (e⁻¹ ^ 2) ^ 5
  refine T.trans_eq ?_
  --> ⊢ (2 * π ^ 2 * ((∑ b, qd ((R b + e ^ 2) / (1 - e ^ 3) + 4 * mesh e) (mesh e)) / e ^ 10) + ↑N * (3 / 2 * (wall / e ^ 3)) + l * e⁻¹ ^ 2 * (↑N ^ 2 * (2 * e⁻¹ * (28 * e ^ 3) ^ 2 + 1 / e⁻¹ ^ 2 * (224 * e ^ 3)) - ∑ a, ∑ b ∈ cls s (s a), ∫ (q : Space), ck q * ‖prof χ (q + (k (z a) - k (z b)))‖ ^ 2)) / (e⁻¹ ^ 2) ^ 5 = …
  rw [X, cost, ← hN]
  --> ⊢ (… + (e⁻¹ ^ 2) ^ 3 * (3 / 2 * (wall / e ^ 3)) + l * e⁻¹ ^ 2 * (((e⁻¹ ^ 2) ^ 3) ^ 2 * … - …)) / (e⁻¹ ^ 2) ^ 5 = 2 * π ^ 2 * ∑ b, qd ((R b + e ^ 2) / (1 - e ^ 3) + 4 * mesh e) (mesh e) + (3 / 2 * wall + 1792 * l) * e - l * (1 - e ^ 3) ^ 6 * (mesh e ^ 6 / e ^ 4 * ∑ a, ∑ b ∈ cls s (s a), ∫ (q : Space), ck q * ‖prof χ (q + (k (z a) - k (z b)))‖ ^ 2)
  generalize ∑ b, qd ((R b + e ^ 2) / (1 - e ^ 3) + 4 * mesh e) (mesh e) = A
  --> A : ℝ
  --> ⊢ (2 * π ^ 2 * (A / e ^ 10) + … + …) / (e⁻¹ ^ 2) ^ 5 = 2 * π ^ 2 * A + (3 / 2 * wall + 1792 * l) * e - …
  generalize ∑ a, ∑ b ∈ cls s (s a), ∫ q, ck q * ‖prof χ (q + (k (z a) - k (z b)))‖ ^ 2 = B
  --> B : ℝ
  --> ⊢ (… + l * e⁻¹ ^ 2 * (… - B)) / (e⁻¹ ^ 2) ^ 5 = … - l * (1 - e ^ 3) ^ 6 * (mesh e ^ 6 / e ^ 4 * B)
  rw [mesh]; field_simp; /-> ⊢ 2 ^ 2 * π ^ 2 * A + e * 3 * wall + 2 * e * l * (2 * 28 ^ 2 + 224 - e ^ 7 * B) = 2 ^ 2 * π ^ 2 * A + e * (3 * wall + 2 * l * 1792) - 2 * e ^ 8 * l * B -/ ring

lemma upper_seq (hR : ∀ b, 0 ≤ R b) (hl : 0 < l) {e : ℕ → ℝ} (ep : ∀ j, 0 < e j) (e1 : ∀ j, e j ≤ 1 / 2)
    (he : Tendsto e atTop (𝓝 0)) (H : ∀ j, Holds R l E ((e j)⁻¹ ^ 2)) : E ≤ e0 R - l * x0 R := by
  choose χ c S s1 s2 using fun j => upper_step hR hl (ep j) (e1 j) (H j)
  --> χ : ℕ → Space → ℝ;  c : ∀ (j : ℕ), Cut (e j ^ 3) (χ j);  S : ℕ → Bool → Finset Z3
  --> s1 : ∀ (j : ℕ) (b : Bool) (p : Space), ‖p‖ + 4 * mesh (e j) < R b → fl (mesh (e j)) p ∈ S j b
  --> s2 : ∀ (j : ℕ), E ≤ cost R l (e j) - l * (1 - e j ^ 3) ^ 6 * ∑ b, xsum (χ j) (e j) (S j b)
  have w1 (j) := half_cube (ep j) (e1 j)
  --> w1 : ∀ (j : ℕ), e j ^ 3 ≤ 1 / 2
  have h0 (j) : 0 < mesh (e j) := div_pos (pow_pos (ep j) 2) (by linarith [w1 j])
  have T {f : ℝ → ℝ} {a} (h : ContinuousAt f 0) (k : f 0 = a) : Tendsto (fun j => f (e j)) atTop (𝓝 a) :=
    k ▸ h.tendsto.comp he
  have hh := T (f := mesh) (a := 0) (by unfold mesh; fun_prop (disch := simp)) (by simp [mesh])
  --> hh : Tendsto (fun j => mesh (e j)) atTop (𝓝 0)
  have r (p) : Tendsto (fun j => mesh (e j) • pt (fl (mesh (e j)) p)) atTop (𝓝 p) :=
    tendsto_sub_nhds_zero_iff.1 (squeeze_zero_norm (fun j => fl_near (h0 j) p) (by simpa using hh.const_mul 2))
  have v (q) : Tendsto (fun j => prof (χ j) q) atTop (𝓝 (𝓕 (fun y => (box y : ℂ)) q)) :=
    tendsto_sub_nhds_zero_iff.1 (squeeze_zero_norm (fun j => ((c j).close (pow_pos (ep j) 3) (w1 j)).1 q)
      (T (f := fun e => 28 * e ^ 3) (by fun_prop) (by simp)))
  have L (b) : LI (fun j => xsum (χ j) (e j) (S j b)) (2 * π * R b ^ 4) := by
    rw [← dirac_double (hR b)]
    --> ⊢ LI (fun j => xsum (χ j) (e j) (S j b)) (∫ (p : Space), bl (R b) p * ∫ (p' : Space), bl (R b) p' * ck (p' - p))
    refine riemann h0 hh (fun j => s1 j b) (fun j _ => mul_nonneg (pow_pos (h0 j) 3).le
      (Finset.sum_nonneg fun _ _ => xch_nonneg _ _ _)) (.of_forall fun p => ?_)
    --> p : Space
    --> ⊢ LI (fun n => mesh (e n) ^ 3 * ∑ i ∈ S n b, xch (χ n) (e n ^ 2) (mesh (e n) • pt i - mesh (e n) • pt (fl (mesh (e n)) p))) (∫ (p' : Space), bl (R b) p' * ck (p' - p))
    refine riemann h0 hh (fun j => s1 j b) (fun _ _ => xch_nonneg _ _ _) ((Measure.ae_ne _ p).mono fun p' hp => ?_)
    --> p' : Space;  hp : p' ≠ p
    --> ⊢ LI (fun n => xch (χ n) (e n ^ 2) (mesh (e n) • pt (fl (mesh (e n)) p') - mesh (e n) • pt (fl (mesh (e n)) p))) (ck (p' - p))
    rw [← mul_one (ck _), ← box_nn, nn, ← integral_const_mul]
    --> ⊢ LI … (∫ (a : Space), ck (p' - p) * ‖𝓕 (fun y => ↑(box y)) a‖ ^ 2)
    refine fatou (fun _ _ => mul_nonneg (ck_nonneg _) (sq_nonneg _)) (fun j => ?_) (.of_forall fun q a ha => ?_)
    --> j : ℕ
    --> ⊢ Integrable (fun q => ck (e j ^ 2 • q + (mesh (e j) • pt (fl (mesh (e j)) p') - mesh (e j) • pt (fl (mesh (e j)) p))) * ‖prof (χ j) q‖ ^ 2) volume
    · generalize mesh (e j) • pt _ - _ = d
      --> d : Space  ⊢ Integrable (fun q => ck (e j ^ 2 • q + d) * ‖prof (χ j) q‖ ^ 2) volume
      exact ((c j).xch_eq (-((e j ^ 2)⁻¹ • d)) d (by simp [(ep j).ne'])).1
    --> q : Space;  a : ℝ;  ha : a < ck (p' - p) * ‖𝓕 (fun y => ↑(box y)) q‖ ^ 2
    --> ⊢ ∀ᶠ (n : ℕ) in atTop, a < (fun n => ck (e n ^ 2 • q + …) * ‖prof (χ n) q‖ ^ 2) n
    have k : ContinuousAt ck (p' - p) := continuousAt_const.div (by fun_prop) (by simpa [sub_eq_zero] using hp)
    refine ((k.tendsto.comp ?_).mul ((v q).norm.pow 2)).eventually_const_lt ha
    --> ⊢ Tendsto (fun x => e x ^ 2 • q + (mesh (e x) • pt (fl (mesh (e x)) p') - mesh (e x) • pt (fl (mesh (e x)) p))) atTop (𝓝 (p' - p))
    simpa using ((he.pow 2).smul_const q).add ((r p').sub (r p))
  refine le_of_forall_pos_le_add fun d hd => ?_
  --> d : ℝ;  hd : 0 < d  ⊢ E ≤ e0 R - l * x0 R + d
  have d0 : 0 < d / (2 * l) := by positivity
  refine ge_of_tendsto (T (f := fun e => cost R l e - l * (1 - e ^ 3) ^ 6 * ∑ b, (2 * π * R b ^ 4 - d / (2 * l)))
    (by simp only [cost, qd, mesh, Fintype.sum_bool]; fun_prop (disch := simp))
    (by simp [cost, qd, mesh, e0, x0]; field_simp; ring)) ?_
  --> ⊢ ∀ᶠ (c : ℕ) in atTop, E ≤ cost R l (e c) - l * (1 - e c ^ 3) ^ 6 * ∑ b, (2 * π * R b ^ 4 - d / (2 * l))
  filter_upwards [eventually_all.2 fun b => L b _ (sub_lt_self _ d0)] with j hj
  --> j : ℕ;  hj : ∀ (i : Bool), 2 * π * R i ^ 4 - d / (2 * l) < xsum (χ j) (e j) (S j i)
  --> ⊢ E ≤ cost R l (e j) - l * (1 - e j ^ 3) ^ 6 * ∑ b, (2 * π * R b ^ 4 - d / (2 * l))
  exact (s2 j).trans (sub_le_sub_left (mul_le_mul_of_nonneg_left
    (Finset.sum_le_sum fun b _ => (hj b).le) (by positivity)) _)

theorem upper (h : share ∈ Set.Icc 0 1) {b : ℝ} (hb : -dirac share < b) : ¬Claim b := by
  rintro ⟨small, h0, H⟩
  --> small : ℝ;  h0 : 0 < small
  --> H : ∀ rs ∈ Set.Ioo 0 small, ∀ᶠ (n : ℕ) in atTop, ∀ (ψ : (Fin (n ^ 3) → Space) → ℝ), IsGas rs n ⌊share * ↑n ^ 3⌋₊ ψ → ↑n ^ 3 * (fermiGas rs + b / rs) ≤ energy (coulomb rs n) ψ
  --> ⊢ False
  obtain ⟨rs, r0, r1⟩ := exists_between h0
  --> rs : ℝ;  r0 : 0 < rs;  r1 : rs < small
  obtain ⟨n0, H⟩ := eventually_atTop.1 (H rs ⟨r0, r1⟩)
  --> n0 : ℕ
  --> H : ∀ (b_1 : ℕ), n0 ≤ b_1 → ∀ (ψ : (Fin (b_1 ^ 3) → Space) → ℝ), IsGas rs b_1 ⌊share * ↑b_1 ^ 3⌋₊ ψ → ↑b_1 ^ 3 * (fermiGas rs + b / rs) ≤ energy (coulomb rs b_1) ψ
  have s := side_pos r0
  --> s : 0 < side rs
  have k := kap_pos
  --> k : 0 < kap
  have A (n : ℕ) (h1 : n0 ≤ n) (h2 : (0 : ℝ) < n) :
      Holds (rad share) (side rs) (e0 (rad share) + side rs * (b * kap)) n := by
    refine ⟨n ^ 3, _, by simp, cls_card h _, fun ψ w n1 => ?_⟩
    --> ψ : Cfg (n ^ 3) → ℝ;  w : Wave (sp (n ^ 3) ⌊share * ↑(n ^ 3)⌋₊) 1 ψ
    --> n1 : ∫ (x : Cfg (n ^ 3)), ψ x ^ 2 = 1
    --> ⊢ … * ↑n ^ 5 ≤ kinetic ψ + side rs * ↑n * ∫ (x : Cfg (n ^ 3)), pot (bk (↑n) 1) cb x * ψ x ^ 2
    obtain ⟨φ, w, a, c⟩ := w.rescale (c := (side rs * n)⁻¹) (L' := side rs * n) (by positivity) zero_le_one (by field_simp)
    --> φ : Cfg (n ^ 3) → ℝ;  w : Wave (sp (n ^ 3) ⌊share * ↑(n ^ 3)⌋₊) (side rs * ↑n) φ
    --> a : kinetic φ = 1 * (side rs * ↑n)⁻¹ ^ 2 * kinetic ψ
    --> c : ∀ (F : Cfg (n ^ 3) → ℝ), ∫ (x : Cfg (n ^ 3)), F ((side rs * ↑n)⁻¹ • x) * φ x ^ 2 = 1 * ∫ (x : Cfg (n ^ 3)), F x * ψ x ^ 2
    have := H n h1 φ (isGas_iff.2 ⟨by simpa using w, by simpa [n1] using c fun _ => 1⟩)
    --> this : ↑n ^ 3 * (fermiGas rs + b / rs) ≤ energy (coulomb rs n) φ
    have d := c fun x => coulomb rs n ((side rs * n) • x)
    --> d : ∫ (x : Cfg (n ^ 3)), coulomb rs n ((side rs * ↑n) • (side rs * ↑n)⁻¹ • x) * φ x ^ 2 = 1 * ∫ (x : Cfg (n ^ 3)), coulomb rs n ((side rs * ↑n) • x) * ψ x ^ 2
    simp only [smul_inv_smul₀ (mul_pos s h2).ne'] at d
    --> d : ∫ (x : Cfg (n ^ 3)), coulomb rs n x * φ x ^ 2 = …
    simp only [coulomb_eq r0 h2 (mul_one (n : ℝ)).symm, one_mul, mul_assoc, integral_const_mul] at d
    --> d : … = (side rs * ↑n)⁻¹ * ∫ (a : Cfg (n ^ 3)), pot (bk (↑n) 1) cb a * ψ a ^ 2
    rw [energy, d, a, fermi_eq h] at this
    --> this : ↑n ^ 3 * (e0 (rad share) / side rs ^ 2 + b / rs) ≤ 1 * (side rs * ↑n)⁻¹ ^ 2 * kinetic ψ + (side rs * ↑n)⁻¹ * ∫ (a : Cfg (n ^ 3)), pot (bk (↑n) 1) cb a * ψ a ^ 2
    refine le_trans (le_of_eq ?_) ((mul_le_mul_of_nonneg_left this (sq_nonneg (side rs * n))).trans_eq ?_)
    --> ⊢ … = (side rs * ↑n) ^ 2 * (↑n ^ 3 * (e0 (rad share) / side rs ^ 2 + b / rs))
    · rw [show side rs = kap * rs from rfl]; /-> ⊢ (e0 (rad share) + kap * rs * (b * kap)) * ↑n ^ 5 = (kap * rs * ↑n) ^ 2 * (↑n ^ 3 * (e0 (rad share) / (kap * rs) ^ 2 + b / rs)) -/ field_simp
    --> ⊢ (side rs * ↑n) ^ 2 * (1 * (side rs * ↑n)⁻¹ ^ 2 * kinetic ψ + (side rs * ↑n)⁻¹ * ∫ (a : Cfg (n ^ 3)), pot (bk (↑n) 1) cb a * ψ a ^ 2) = …
    · field_simp
  have := upper_seq (rad_nonneg h) s (e := fun j => ((j + (n0 + 2) : ℕ) : ℝ)⁻¹) (fun j => by positivity)
    (fun j => by rw [one_div]; gcongr; norm_cast; /-> j : ℕ  ⊢ 2 ≤ j + (n0 + 2) -/ omega)
    (tendsto_inv_atTop_nhds_zero_nat.comp (tendsto_add_atTop_nat _))
    (fun j => by rw [inv_inv, ← Nat.cast_pow]; /-> j : ℕ  ⊢ Holds (rad share) (side rs) ?m.308 ↑((j + (n0 + 2)) ^ 2) -/ exact A _ (by nlinarith [j.zero_le]) (by positivity))
  --> this : e0 (rad share) + side rs * (b * kap) ≤ e0 (rad share) - side rs * x0 (rad share)
  have := mul_lt_mul_of_pos_left ((lt_div_iff₀ k).1 (neg_lt.1 hb)) s
  --> this : side rs * (-b * kap) < side rs * x0 (rad share)
  linarith

end EG
end

/-! Decimal digits of Dirac's coefficient, by integer arithmetic in the kernel. -/
noncomputable section
open Real
namespace EG

/-- Evaluate `n` before passing it on. -/
def force {α : Type} (n : ℕ) (k : ℕ → α) : α := Nat.rec (k 0) (fun m _ => k m) (Nat.add n 1)
@[simp] lemma force_eq {α : Type} (n : ℕ) (k : ℕ → α) : force n k = k n := rfl

/-- `n` pairs of terms of the series of `arctan (1 / q)`, from the pair `a` on. -/
def ser (q n a : ℕ) : ℝ := ∑ j ∈ Finset.range n, (q ^ 3 / (4 * (a + j) + 1) - q / (4 * (a + j) + 3) : ℝ) / (q ^ 4) ^ (j + 1)
def IsSer (q n a t b : ℕ) : Prop := 0 < b ∧ ser q n a = t / (b * (q ^ 4) ^ n)
variable {q : ℕ}
lemma IsSer.add {n m a t b t' b' : ℕ} (hq : 1 < q) : IsSer q n a t b → IsSer q m (a + n) t' b' →
    IsSer q (n + m) a (t * (q ^ 4) ^ m * b' + t' * b) (b * b') := fun ⟨h1, h2⟩ ⟨h3, h4⟩ => by
  --> ⊢ IsSer q (n + m) a (t * (q ^ 4) ^ m * b' + t' * b) (b * b')
  have : ser q (n + m) a = ser q n a + ser q m (a + n) / (q ^ 4) ^ n := by
    simp only [ser, Finset.sum_range_add, Finset.sum_div]
    congr 2; funext j; push_cast; /-> j : ℕ  ⊢ (↑q ^ 3 / (4 * (↑a + (↑n + ↑j)) + 1) - ↑q / (4 * (↑a + (↑n + ↑j)) + 3)) / (↑q ^ 4) ^ (n + j + 1) = (↑q ^ 3 / (4 * (↑a + ↑n + ↑j) + 1) - ↑q / (4 * (↑a + ↑n + ↑j) + 3)) / (↑q ^ 4) ^ (j + 1) / (↑q ^ 4) ^ n -/ ring
  refine ⟨by positivity, ?_⟩
  --> ⊢ ser q (n + m) a = ↑(t * (q ^ 4) ^ m * b' + t' * b) / (↑(b * b') * (↑q ^ 4) ^ (n + m))
  rw [this, h2, h4]; push_cast; field_simp; /-> ⊢ (↑t * ↑b' * (↑q ^ 4) ^ m + ↑b * ↑t') * (↑q ^ 4) ^ (n + m) = (↑q ^ 4) ^ n * (↑q ^ 4) ^ m * (↑t * ↑b' * (↑q ^ 4) ^ m + ↑b * ↑t') -/ ring

def leafB (m a : ℕ) : ℕ := Nat.rec 1 (fun j r => r * ((4 * (a + j) + 1) * (4 * (a + j) + 3))) m
def leafT (q m a : ℕ) : ℕ := Nat.rec 0 (fun j r => r * (q ^ 4) ^ 1 * ((4 * (a + j) + 1) * (4 * (a + j) + 3)) +
  ((4 * (a + j) + 1) * (q ^ 3 - q) + 2 * q ^ 3) * leafB j a) m
lemma leaf_ser (hq : 1 < q) (m a : ℕ) : IsSer q m a (leafT q m a) (leafB m a) := by
  induction m with
  --> ⊢ IsSer q 0 a (leafT q 0 a) (leafB 0 a)
  | zero => simp [IsSer, ser, leafT, leafB]
  | succ j ih =>
    --> j : ℕ;  ih : IsSer q j a (leafT q j a) (leafB j a)
    --> ⊢ IsSer q (j + 1) a (leafT q (j + 1) a) (leafB (j + 1) a)
    refine ih.add (m := 1) hq ⟨by positivity, ?_⟩
    --> ⊢ ser q 1 (a + j) = ↑((4 * (a + j) + 1) * (q ^ 3 - q) + 2 * q ^ 3) / (↑((4 * (a + j) + 1) * (4 * (a + j) + 3)) * (↑q ^ 4) ^ 1)
    simp [ser, Nat.cast_sub (Nat.le_self_pow three_ne_zero q)]; field_simp; /-> ⊢ ↑q ^ 2 * (4 * (↑a + ↑j) + 3) - (4 * (↑a + ↑j) + 1) = (4 * (↑a + ↑j) + 1) * (↑q ^ 2 - 1) + ↑q ^ 2 * 2 -/ ring

/-- A polynomial's value at `a` is the remainder modulo `X - a` of its value at a large `X`. -/
def Pol (f : ℕ → ℕ) : Prop := ∀ a d, ∃ c, f (a + d) = f a + d * c
lemma Pol.const {c : ℕ} : Pol fun _ => c := fun _ _ => ⟨0, rfl⟩
lemma Pol.lin {j c : ℕ} : Pol fun a => 4 * (a + j) + c := fun _ _ => ⟨4, by ring⟩
lemma Pol.add {f g : ℕ → ℕ} (hf : Pol f) (hg : Pol g) : Pol fun a => f a + g a := fun a d => by
  --> ⊢ ∃ c, (fun a => f a + g a) (a + d) = (fun a => f a + g a) a + d * c
  obtain ⟨x, h⟩ := hf a d; obtain ⟨y, k⟩ := hg a d; /-> x : ℕ;  h : f (a + d) = f a + d * x;  y : ℕ;  k : g (a + d) = g a + d * y -/ exact ⟨x + y, by simp only [h, k]; /-> ⊢ f a + d * x + (g a + d * y) = f a + g a + d * (x + y) -/ ring⟩
lemma Pol.mul {f g : ℕ → ℕ} (hf : Pol f) (hg : Pol g) : Pol fun a => f a * g a := fun a d => by
  --> ⊢ ∃ c, (fun a => f a * g a) (a + d) = (fun a => f a * g a) a + d * c
  obtain ⟨x, h⟩ := hf a d; obtain ⟨y, k⟩ := hg a d
  --> x : ℕ;  h : f (a + d) = f a + d * x;  y : ℕ;  k : g (a + d) = g a + d * y
  exact ⟨x * g a + y * f a + d * x * y, by simp only [h, k]; /-> ⊢ (f a + d * x) * (g a + d * y) = f a * g a + d * (x * g a + y * f a + d * x * y) -/ ring⟩
lemma leaf_pol (q m : ℕ) : Pol (leafT q m) ∧ Pol (leafB m) := by
  induction m with
  --> ⊢ Pol (leafT q 0) ∧ Pol (leafB 0)
  | zero => exact ⟨.const (c := 0), .const (c := 1)⟩
  --> j : ℕ;  ih : Pol (leafT q j) ∧ Pol (leafB j)  ⊢ Pol (leafT q (j + 1)) ∧ Pol (leafB (j + 1))
  | succ j ih => exact ⟨((ih.1.mul .const).mul (.mul .lin .lin)).add (((Pol.lin.mul .const).add .const).mul ih.2),
      ih.2.mul (.mul .lin .lin)⟩
lemma Pol.eval {f : ℕ → ℕ} (hf : Pol f) {a A X : ℕ} (h : a ≤ A) (k : f A + A < X) : f X % (X - a) = f a := by
  obtain ⟨x, hx⟩ := hf a (X - a); obtain ⟨y, hy⟩ := hf a (A - a)
  --> x : ℕ;  hx : f (a + (X - a)) = f a + (X - a) * x;  y : ℕ;  hy : f (a + (A - a)) = f a + (A - a) * y
  rw [Nat.add_sub_cancel' (by omega)] at hx hy
  --> hx : f X = f a + (X - a) * x;  hy : f A = f a + (A - a) * y
  rw [hx, Nat.add_mul_mod_self_left, Nat.mod_eq_of_lt (by omega)]

/-- Binary splitting of `2 ^ d` blocks of `m` pairs of terms. -/
def split (q m X T B d : ℕ) : ℕ → ℕ × ℕ :=
  Nat.rec (fun a => (Nat.mod T (Nat.sub X a), Nat.mod B (Nat.sub X a))) (fun d r a =>
    Prod.rec (fun t b => Prod.rec (fun t' b' => force b fun b => force b' fun b' =>
      force (Nat.add (Nat.mul (Nat.mul t ((q ^ 4) ^ (m * 2 ^ d))) b') (Nat.mul t' b)) fun t => (t, Nat.mul b b'))
      (force (Nat.add a (m * 2 ^ d)) r)) (r a)) d
lemma split_ser (hq : 1 < q) {m X T B A : ℕ} (h : ∀ a ≤ A, IsSer q m a (T % (X - a)) (B % (X - a))) (d a : ℕ)
    (ha : a + m * 2 ^ d ≤ A) : IsSer q (m * 2 ^ d) a (split q m X T B d a).1 (split q m X T B d a).2 := by
  induction d generalizing a with
  --> ha : a + m * 2 ^ 0 ≤ A  ⊢ IsSer q (m * 2 ^ 0) a (split q m X T B 0 a).1 (split q m X T B 0 a).2
  | zero => rw [pow_zero, mul_one]; /-> ⊢ IsSer q m a (split q m X T B 0 a).1 (split q m X T B 0 a).2 -/ exact h a (by omega)
  | succ d ih =>
    --> ih : ∀ (a : ℕ), a + m * 2 ^ d ≤ A → IsSer q (m * 2 ^ d) a (split q m X T B d a).1 (split q m X T B d a).2
    --> ha : a + m * 2 ^ (d + 1) ≤ A
    --> ⊢ IsSer q (m * 2 ^ (d + 1)) a (split q m X T B (d + 1) a).1 (split q m X T B (d + 1) a).2
    rw [show m * 2 ^ (d + 1) = m * 2 ^ d + m * 2 ^ d by ring] at ha ⊢
    --> ha : a + (m * 2 ^ d + m * 2 ^ d) ≤ A
    --> ⊢ IsSer q (m * 2 ^ d + m * 2 ^ d) a (split q m X T B (d + 1) a).1 (split q m X T B (d + 1) a).2
    exact (ih a (by omega)).add hq (ih (a + m * 2 ^ d) (by omega))

lemma ser_near (hq : 1 < q) (n : ℕ) : |ser q n 0 - arctan (q : ℝ)⁻¹| ≤ 1 / (q ^ 4) ^ n := by
  have x0 : 0 < (q : ℝ)⁻¹ := by positivity
  have x1 : (q : ℝ)⁻¹ ≤ 2⁻¹ := by gcongr; /-> ⊢ 2 ≤ ↑q -/ exact_mod_cast hq
  have := norm_sub_le_of_geometric_bound_of_hasSum (r := (q : ℝ)⁻¹ ^ 2) (C := (q : ℝ)⁻¹) (by nlinarith)
    (fun n => ?_) (hasSum_arctan (x := (q : ℝ)⁻¹) (by rw [norm_of_nonneg x0.le]; linarith)) (2 * n)
  --> this : ‖∑ x ∈ Finset.range (2 * n), (-1) ^ x * (↑q)⁻¹ ^ (2 * x + 1) / ↑(2 * x + 1) - arctan (↑q)⁻¹‖ ≤ (↑q)⁻¹ * ((↑q)⁻¹ ^ 2) ^ (2 * n) / (1 - (↑q)⁻¹ ^ 2)
  · refine le_trans (le_of_eq ?_) (this.trans ?_)
    --> ⊢ |ser q n 0 - arctan (↑q)⁻¹| = ‖∑ x ∈ Finset.range (2 * n), (-1) ^ x * (↑q)⁻¹ ^ (2 * x + 1) / ↑(2 * x + 1) - arctan (↑q)⁻¹‖
    · rw [norm_eq_abs]; congr 2; clear this
      --> ⊢ ser q n 0 = ∑ x ∈ Finset.range (2 * n), (-1) ^ x * (↑q)⁻¹ ^ (2 * x + 1) / ↑(2 * x + 1)
      induction n with
      --> ⊢ ser q 0 0 = ∑ x ∈ Finset.range (2 * 0), (-1) ^ x * (↑q)⁻¹ ^ (2 * x + 1) / ↑(2 * x + 1)
      | zero => simp [ser]
      | succ n ih =>
        --> ih : ser q n 0 = ∑ x ∈ Finset.range (2 * n), (-1) ^ x * (↑q)⁻¹ ^ (2 * x + 1) / ↑(2 * x + 1)
        --> ⊢ ser q (n + 1) 0 = ∑ x ∈ Finset.range (2 * (n + 1)), (-1) ^ x * (↑q)⁻¹ ^ (2 * x + 1) / ↑(2 * x + 1)
        rw [Nat.mul_succ, Finset.sum_range_succ, Finset.sum_range_succ, ← ih, ser, ser, Finset.sum_range_succ, add_assoc]
        congr 1; simp [pow_succ (-1 : ℝ)]; field_simp; /-> ⊢ ↑q * (↑q ^ 2 * (4 * ↑n + 3) - (4 * ↑n + 1)) * ↑q ^ (2 * (2 * n) + 1) * (↑n * 2 ^ 2 + 1) * ↑q ^ (2 * (2 * n + 1) + 1) * (2 * (↑n * 2 + 1) + 1) = (4 * ↑n + 1) * (4 * ↑n + 3) * (↑q ^ 4) ^ (n + 1) * (↑q ^ (2 * (2 * n + 1) + 1) * (2 * (↑n * 2 + 1) + 1) + -(↑q ^ (2 * (2 * n) + 1) * (↑n * 2 ^ 2 + 1))) -/ ring
    --> ⊢ (↑q)⁻¹ * ((↑q)⁻¹ ^ 2) ^ (2 * n) / (1 - (↑q)⁻¹ ^ 2) ≤ 1 / (↑q ^ 4) ^ n
    · rw [mul_div_right_comm]
      --> ⊢ (↑q)⁻¹ / (1 - (↑q)⁻¹ ^ 2) * ((↑q)⁻¹ ^ 2) ^ (2 * n) ≤ 1 / (↑q ^ 4) ^ n
      refine (mul_le_of_le_one_left (by positivity) (div_le_one_of_le₀ ?_ ?_)).trans_eq (by ring) <;> nlinarith
  --> ⊢ ‖(-1) ^ n * (↑q)⁻¹ ^ (2 * n + 1) / ↑(2 * n + 1)‖ ≤ (↑q)⁻¹ * ((↑q)⁻¹ ^ 2) ^ n
  · rw [norm_div, Real.norm_natCast]
    --> ⊢ ‖(-1) ^ n * (↑q)⁻¹ ^ (2 * n + 1)‖ / ↑(2 * n + 1) ≤ (↑q)⁻¹ * ((↑q)⁻¹ ^ 2) ^ n
    refine (div_le_self (norm_nonneg _) (by simp)).trans_eq ?_
    --> ⊢ ‖(-1) ^ n * (↑q)⁻¹ ^ (2 * n + 1)‖ = (↑q)⁻¹ * ((↑q)⁻¹ ^ 2) ^ n
    simp; /-> ⊢ (↑q ^ (2 * n + 1))⁻¹ = (↑q)⁻¹ * ((↑q ^ 2) ^ n)⁻¹ -/ ring

def atanN (q m d M : ℕ) : ℕ := force (m * 2 ^ d) fun A => force (leafT q m A + leafB m A + A + 1) fun X =>
  force (leafT q m X) fun T => force (leafB m X) fun B =>
    Prod.rec (fun t b => t * M / (b * (q ^ 4) ^ A)) (split q m X T B d 0)
lemma atanN_near (hq : 1 < q) {m d M : ℕ} (h : M ≤ (q ^ 4) ^ (m * 2 ^ d)) :
    |atanN q m d M - arctan (q : ℝ)⁻¹ * M| ≤ 2 := by
  obtain ⟨t, b, ⟨b0, e⟩, k⟩ : ∃ t b, IsSer q (m * 2 ^ d) 0 t b ∧ atanN q m d M = t * M / (b * (q ^ 4) ^ (m * 2 ^ d)) := by
    simp only [atanN, force_eq]
    refine ⟨_, _, ?_, rfl⟩
    refine split_ser hq (A := m * 2 ^ d) (fun a ha => ?_) d 0 (by omega)
    --> a : ℕ;  ha : a ≤ m * 2 ^ d
    --> ⊢ IsSer q m a (leafT q m (leafT q m (m * 2 ^ d) + leafB m (m * 2 ^ d) + m * 2 ^ d + 1) % (leafT q m (m * 2 ^ d) + leafB m (m * 2 ^ d) + m * 2 ^ d + 1 - a)) (leafB m (leafT q m (m * 2 ^ d) + leafB m (m * 2 ^ d) + m * 2 ^ d + 1) % (leafT q m (m * 2 ^ d) + leafB m (m * 2 ^ d) + m * 2 ^ d + 1 - a))
    rw [(leaf_pol q m).1.eval ha (by omega), (leaf_pol q m).2.eval ha (by omega)]
    --> ⊢ IsSer q m a (leafT q m a) (leafB m a)
    exact leaf_ser hq m a
  have a : |(ser q (m * 2 ^ d) 0 - arctan (q : ℝ)⁻¹) * M| ≤ 1 := by
    rw [abs_mul, Nat.abs_cast]; grw [ser_near hq]
    --> ⊢ 1 / (↑q ^ 4) ^ (m * 2 ^ d) * ↑M ≤ 1
    rw [one_div_mul_eq_div]; /-> ⊢ ↑M / (↑q ^ 4) ^ (m * 2 ^ d) ≤ 1 -/ exact div_le_one_of_le₀ (by exact_mod_cast h) (by positivity)
  have c : atanN q m d M = ⌊ser q (m * 2 ^ d) 0 * M⌋₊ := by
    rw [k, e, ← Nat.floor_div_eq_div (K := ℝ), div_mul_eq_mul_div]; push_cast; /-> ⊢ ⌊↑t * ↑M / (↑b * (↑q ^ 4) ^ (m * 2 ^ d))⌋₊ = ⌊↑t * ↑M / (↑b * (↑q ^ 4) ^ (m * 2 ^ d))⌋₊ -/ rfl
  have f := Nat.abs_floor_sub_le (a := ser q (m * 2 ^ d) 0 * M) (by rw [e]; /-> ⊢ 0 ≤ ↑t / (↑b * (↑q ^ 4) ^ (m * 2 ^ d)) * ↑M -/ positivity)
  --> f : |↑⌊ser q (m * 2 ^ d) 0 * ↑M⌋₊ - ser q (m * 2 ^ d) 0 * ↑M| ≤ 1
  rw [c]; rw [abs_le] at a f ⊢; /-> a : -1 ≤ (ser q (m * 2 ^ d) 0 - arctan (↑q)⁻¹) * ↑M ∧ (ser q (m * 2 ^ d) 0 - arctan (↑q)⁻¹) * ↑M ≤ 1;  f : -1 ≤ … ∧ ↑⌊ser q (m * 2 ^ d) 0 * ↑M⌋₊ - ser q (m * 2 ^ d) 0 * ↑M ≤ 1  ⊢ -2 ≤ ↑⌊ser q (m * 2 ^ d) 0 * ↑M⌋₊ - arctan (↑q)⁻¹ * ↑M ∧ ↑⌊ser q (m * 2 ^ d) 0 * ↑M⌋₊ - arctan (↑q)⁻¹ * ↑M ≤ 2 -/ constructor <;> linarith [a.1, a.2, f.1, f.2]

/-- Newton's iteration for `2 ^ (g + h * 2 ^ j)` times the cube root of `u / v`. Its result is checked by cubing. -/
def cbrtN (u v g h r j : ℕ) : ℕ := Nat.rec r (fun j r => force r fun r =>
  (2 * r * 2 ^ (h * 2 ^ j) + u * (2 ^ g) ^ 3 * (2 ^ (h * 2 ^ j)) ^ 4 / (v * r * r)) / 3) j
def IsCbrt (u v M r : ℕ) : Bool := Nat.ble ((r - 2) ^ 3 * v) (u * M ^ 3) && Nat.ble (u * M ^ 3) ((r + 2) ^ 3 * v)
lemma cbrt_near {u v M r : ℕ} (hv : 0 < v) (h : IsCbrt (u ^ 4) (v ^ 4) M r = true) :
    |r - ((u / v : ℝ) ^ (1 / 3 : ℝ)) ^ 4 * M| ≤ 2 := by
  simp only [IsCbrt, Bool.and_eq_true, Nat.ble_eq] at h
  --> h : (r - 2) ^ 3 * v ^ 4 ≤ u ^ 4 * M ^ 3 ∧ u ^ 4 * M ^ 3 ≤ (r + 2) ^ 3 * v ^ 4
  have e : (((u / v : ℝ) ^ (1 / 3 : ℝ)) ^ 4 * M) ^ 3 = u ^ 4 * M ^ 3 / v ^ 4 := by
    rw [mul_pow, pow_right_comm, cbrt_cube (by positivity)]; /-> ⊢ (↑u / ↑v) ^ 4 * ↑M ^ 3 = ↑u ^ 4 * ↑M ^ 3 / ↑v ^ 4 -/ ring
  have a := le_of_pow_le_pow_left₀ (a := ((r - 2 : ℕ) : ℝ)) three_ne_zero (by positivity)
    (((le_div_iff₀ (by positivity)).2 (by exact_mod_cast h.1)).trans e.ge)
  --> a : ↑(r - 2) ≤ ((↑u / ↑v) ^ (1 / 3)) ^ 4 * ↑M
  have b := le_of_pow_le_pow_left₀ (b := (r + 2 : ℝ)) three_ne_zero (by positivity)
    (e.le.trans ((div_le_iff₀ (by positivity)).2 (by exact_mod_cast h.2)))
  --> b : ((↑u / ↑v) ^ (1 / 3)) ^ 4 * ↑M ≤ ↑r + 2
  have c : (r : ℝ) ≤ (r - 2 : ℕ) + 2 := by norm_cast; /-> ⊢ r ≤ r - 2 + 2 -/ omega
  rw [abs_le]; /-> ⊢ -2 ≤ ↑r - ((↑u / ↑v) ^ (1 / 3)) ^ 4 * ↑M ∧ ↑r - ((↑u / ↑v) ^ (1 / 3)) ^ 4 * ↑M ≤ 2 -/ constructor <;> linarith

/-- Dirac's coefficient in closed form. -/
lemma dirac_cube (p : ℝ) :
    128 * π ^ 2 * dirac p ^ 3 = 243 * ((p ^ (1 / 3 : ℝ)) ^ 4 + ((1 - p) ^ (1 / 3 : ℝ)) ^ 4) ^ 3 := by
  have := kap_pos
  --> this : 0 < kap
  simp only [dirac, x0, rad, fr, Fintype.sum_bool, if_true, Bool.false_eq_true, if_false]
  --> ⊢ 128 * π ^ 2 * ((2 * π * (p ^ (1 / 3) / kap) ^ 4 + 2 * π * ((1 - p) ^ (1 / 3) / kap) ^ 4) / kap) ^ 3 = …
  rw [show π = 3 / 4 * kap ^ 3 by rw [kap_cube]; ring]; field_simp; /-> ⊢ 128 * 3 ^ 5 * 2 ^ 3 * … = 4 ^ 5 * ((p ^ (1 / 3)) ^ 4 + ((1 - p) ^ (1 / 3)) ^ 4) ^ 3 * 243 -/ ring

/-- The share is `u / (u + v)`. The other fields set the precision and start the iterations. -/
structure Cert where
  (u v g h j ru rv m5 d5 m239 d239 : ℕ)

/-- Checks that `b / 10 ^ D < dirac (u / (u + v)) < a / 10 ^ D`. -/
def check (c : Cert) (a b D : ℕ) : Bool :=
  force (2 ^ (c.g + c.h * 2 ^ c.j)) fun M => force ((10 ^ D) ^ 3) fun T =>
  force (cbrtN (c.u ^ 4) ((c.u + c.v) ^ 4) c.g c.h c.ru c.j) fun x =>
  force (cbrtN (c.v ^ 4) ((c.u + c.v) ^ 4) c.g c.h c.rv c.j) fun y =>
  force (16 * atanN 5 c.m5 c.d5 M - 4 * atanN 239 c.m239 c.d239 M - 40) fun P => force (x + y - 4) fun S =>
    Nat.blt 0 (c.u + c.v) && Nat.blt 0 P && Nat.blt 0 S &&
    Nat.ble M ((5 ^ 4) ^ (c.m5 * 2 ^ c.d5)) && Nat.ble M ((239 ^ 4) ^ (c.m239 * 2 ^ c.d239)) &&
    IsCbrt (c.u ^ 4) ((c.u + c.v) ^ 4) M x && IsCbrt (c.v ^ 4) ((c.u + c.v) ^ 4) M y &&
    Nat.blt (243 * (S + 8) ^ 3 * T) (128 * P ^ 2 * M * a ^ 3) &&
    Nat.blt (128 * (P + 80) ^ 2 * M * b ^ 3) (243 * S ^ 3 * T)

lemma check_sound {c : Cert} {a b D : ℕ} {p : ℝ} (hp : p = c.u / (c.u + c.v)) (h : check c a b D = true) :
    p ∈ Set.Icc 0 1 ∧ dirac p < OfScientific.ofScientific a true D ∧ OfScientific.ofScientific b true D < dirac p := by
  simp only [check, force_eq, Bool.and_eq_true, Nat.ble_eq, Nat.blt_eq, and_assoc] at h
  have M0 : 0 < 2 ^ (c.g + c.h * 2 ^ c.j) := by positivity
  generalize 2 ^ (c.g + c.h * 2 ^ c.j) = M at *
  --> M : ℕ;  M0 : 0 < M
  generalize cbrtN (c.u ^ 4) _ _ _ _ _ = x at *
  --> x : ℕ
  generalize cbrtN (c.v ^ 4) _ _ _ _ _ = y at *
  --> y : ℕ
  obtain ⟨w0, P0, S0, a1, a2, c1, c2, h1, h2⟩ := h
  --> w0 : 0 < c.u + c.v;  P0 : 0 < 16 * atanN 5 c.m5 c.d5 M - 4 * atanN 239 c.m239 c.d239 M - 40
  --> S0 : 0 < x + y - 4;  a1 : M ≤ (5 ^ 4) ^ (c.m5 * 2 ^ c.d5);  a2 : M ≤ (239 ^ 4) ^ (c.m239 * 2 ^ c.d239)
  --> c1 : IsCbrt (c.u ^ 4) ((c.u + c.v) ^ 4) M x = true
  --> c2 : IsCbrt (c.v ^ 4) ((c.u + c.v) ^ 4) M y = true
  --> h1 : 243 * (x + y - 4 + 8) ^ 3 * (10 ^ D) ^ 3 < 128 * (16 * atanN 5 c.m5 c.d5 M - 4 * atanN 239 c.m239 c.d239 M - 40) ^ 2 * M * a ^ 3
  --> h2 : 128 * (16 * atanN 5 c.m5 c.d5 M - 4 * atanN 239 c.m239 c.d239 M - 40 + 80) ^ 2 * M * b ^ 3 < 243 * (x + y - 4) ^ 3 * (10 ^ D) ^ 3
  obtain ⟨a1, a3⟩ := abs_le.1 (atanN_near (by norm_num) a1)
  --> a1 : -2 ≤ ↑(atanN 5 c.m5 c.d5 M) - arctan (↑5)⁻¹ * ↑M
  --> a3 : ↑(atanN 5 c.m5 c.d5 M) - arctan (↑5)⁻¹ * ↑M ≤ 2
  obtain ⟨a2, a4⟩ := abs_le.1 (atanN_near (by norm_num) a2)
  --> a2 : -2 ≤ ↑(atanN 239 c.m239 c.d239 M) - arctan (↑239)⁻¹ * ↑M
  --> a4 : ↑(atanN 239 c.m239 c.d239 M) - arctan (↑239)⁻¹ * ↑M ≤ 2
  obtain ⟨c1, c3⟩ := abs_le.1 (cbrt_near w0 c1)
  --> c1 : -2 ≤ ↑x - ((↑c.u / ↑(c.u + c.v)) ^ (1 / 3)) ^ 4 * ↑M
  --> c3 : ↑x - ((↑c.u / ↑(c.u + c.v)) ^ (1 / 3)) ^ 4 * ↑M ≤ 2
  obtain ⟨c2, c4⟩ := abs_le.1 (cbrt_near w0 c2)
  --> c2 : -2 ≤ ↑y - ((↑c.v / ↑(c.u + c.v)) ^ (1 / 3)) ^ 4 * ↑M
  --> c4 : ↑y - ((↑c.v / ↑(c.u + c.v)) ^ (1 / 3)) ^ 4 * ↑M ≤ 2
  generalize atanN 5 _ _ _ = A at *
  --> A : ℕ;  P0 : 0 < 16 * A - 4 * atanN 239 c.m239 c.d239 M - 40
  --> h1 : 243 * (x + y - 4 + 8) ^ 3 * (10 ^ D) ^ 3 < 128 * (16 * A - 4 * atanN 239 c.m239 c.d239 M - 40) ^ 2 * M * a ^ 3
  --> h2 : 128 * (16 * A - 4 * atanN 239 c.m239 c.d239 M - 40 + 80) ^ 2 * M * b ^ 3 < …
  --> a1 : -2 ≤ ↑A - arctan (↑5)⁻¹ * ↑M;  a3 : ↑A - arctan (↑5)⁻¹ * ↑M ≤ 2
  generalize atanN 239 _ _ _ = B at *
  --> B : ℕ;  a2 : -2 ≤ ↑B - arctan (↑239)⁻¹ * ↑M;  a4 : ↑B - arctan (↑239)⁻¹ * ↑M ≤ 2
  --> P0 : 0 < 16 * A - 4 * B - 40
  --> h1 : 243 * (x + y - 4 + 8) ^ 3 * (10 ^ D) ^ 3 < 128 * (16 * A - 4 * B - 40) ^ 2 * M * a ^ 3
  --> h2 : 128 * (16 * A - 4 * B - 40 + 80) ^ 2 * M * b ^ 3 < 243 * (x + y - 4) ^ 3 * (10 ^ D) ^ 3
  have eP : (16 * A - 4 * B - 40 : ℕ) + 4 * B + 40 = (16 * A : ℝ) := by norm_cast; clear * - P0; /-> ⊢ 16 * A - 4 * B - 40 + 4 * B + 40 = 16 * A -/ omega
  have eS : (x + y - 4 : ℕ) + 4 = (x + y : ℝ) := by norm_cast; clear * - S0; /-> ⊢ x + y - 4 + 4 = x + y -/ omega
  generalize 16 * A - 4 * B - 40 = P at *
  --> P : ℕ;  P0 : 0 < P;  h1 : 243 * (x + y - 4 + 8) ^ 3 * (10 ^ D) ^ 3 < 128 * P ^ 2 * M * a ^ 3
  --> h2 : 128 * (P + 80) ^ 2 * M * b ^ 3 < 243 * (x + y - 4) ^ 3 * (10 ^ D) ^ 3
  --> eP : ↑P + 4 * ↑B + 40 = 16 * ↑A
  generalize x + y - 4 = S at *
  --> S : ℕ;  S0 : 0 < S;  eS : ↑S + 4 = ↑x + ↑y
  --> h1 : 243 * (S + 8) ^ 3 * (10 ^ D) ^ 3 < 128 * P ^ 2 * M * a ^ 3
  --> h2 : 128 * (P + 80) ^ 2 * M * b ^ 3 < 243 * S ^ 3 * (10 ^ D) ^ 3
  rify at w0 h1 h2
  --> w0 : 0 < ↑c.u + ↑c.v;  h1 : 243 * (↑S + 8) ^ 3 * (10 ^ D) ^ 3 < 128 * ↑P ^ 2 * ↑M * ↑a ^ 3
  --> h2 : 128 * (↑P + 80) ^ 2 * ↑M * ↑b ^ 3 < 243 * ↑S ^ 3 * (10 ^ D) ^ 3
  have hq : 1 - p = c.v / (c.u + c.v) := by rw [hp]; field_simp; /-> ⊢ ↑c.u + ↑c.v - ↑c.u = ↑c.v -/ ring
  have I : p ∈ Set.Icc 0 1 := ⟨by rw [hp]; positivity, sub_nonneg.1 (by rw [hq]; /-> ⊢ 0 ≤ ↑c.v / (↑c.u + ↑c.v) -/ positivity)⟩
  push_cast [← hp, ← hq] at a1 a2 a3 a4 c1 c2 c3 c4
  --> a1 : -2 ≤ ↑A - arctan 5⁻¹ * ↑M;  a3 : ↑A - arctan 5⁻¹ * ↑M ≤ 2;  a2 : -2 ≤ ↑B - arctan 239⁻¹ * ↑M
  --> a4 : ↑B - arctan 239⁻¹ * ↑M ≤ 2;  c1 : -2 ≤ ↑x - (p ^ (1 / 3)) ^ 4 * ↑M
  --> c2 : -2 ≤ ↑y - ((1 - p) ^ (1 / 3)) ^ 4 * ↑M;  c3 : ↑x - (p ^ (1 / 3)) ^ 4 * ↑M ≤ 2
  --> c4 : ↑y - ((1 - p) ^ (1 / 3)) ^ 4 * ↑M ≤ 2
  have ma := four_mul_arctan_inv_5_sub_arctan_inv_239
  --> ma : 4 * arctan 5⁻¹ - arctan 239⁻¹ = π / 4
  rw [← mul_left_inj' (c := (M : ℝ)) (by positivity)] at ma
  --> ma : (4 * arctan 5⁻¹ - arctan 239⁻¹) * ↑M = π / 4 * ↑M
  have p1 : P ≤ π * M := by linarith only [ma, eP, a2, a3]
  have p2 : π * M ≤ P + 80 := by linarith only [ma, eP, a1, a4]
  obtain ⟨s, s1, s2, e⟩ : ∃ s : ℝ, S ≤ s ∧ s ≤ S + 8 ∧
      128 * (π * M) ^ 2 * M * (dirac p * 10 ^ D) ^ 3 = 243 * s ^ 3 * (10 ^ D) ^ 3 :=
    ⟨((p ^ (1 / 3 : ℝ)) ^ 4 + ((1 - p) ^ (1 / 3 : ℝ)) ^ 4) * M, by linarith only [eS, c3, c4],
      by linarith only [eS, c1, c2], by linear_combination (M * 10 ^ D : ℝ) ^ 3 * dirac_cube p⟩
  have d0 : 0 ≤ dirac p := div_nonneg (by unfold x0; positivity) kap_pos.le
  have s0 : 0 ≤ s := S.cast_nonneg.trans s1
  have sci (a : ℕ) : (OfScientific.ofScientific a true D : ℝ) = a / 10 ^ D := by
    rw [← Rat.cast_ofScientific, ← Rat.ofScientific_eq_ofScientific, Rat.ofScientific_true_def, Rat.mkRat_eq_div]; simp; /-> ⊢ ↑(OfNat.ofNat a) / 10 ^ OfNat.ofNat D = ↑a / 10 ^ D -/ rfl
  rw [sci, sci, lt_div_iff₀ (by positivity), div_lt_iff₀ (by positivity)]
  --> ⊢ p ∈ Set.Icc 0 1 ∧ dirac p * 10 ^ D < ↑a ∧ ↑b < dirac p * 10 ^ D
  refine ⟨I, lt_of_not_ge fun k => h1.not_ge ?_, lt_of_not_ge fun k => h2.not_ge ?_⟩
  --> k : ↑a ≤ dirac p * 10 ^ D  ⊢ 128 * ↑P ^ 2 * ↑M * ↑a ^ 3 ≤ 243 * (↑S + 8) ^ 3 * (10 ^ D) ^ 3
  · exact le_trans (by gcongr) (e.le.trans (by gcongr))
  --> k : dirac p * 10 ^ D ≤ ↑b  ⊢ 243 * ↑S ^ 3 * (10 ^ D) ^ 3 ≤ 128 * (↑P + 80) ^ 2 * ↑M * ↑b ^ 3
  · exact le_trans (by gcongr) (e.ge.trans (by gcongr))

end EG
end

def EG.cert : EG.Cert := ⟨1, 1, 102, 264, 14, 5964926346379672090118597611097696497623357333347723444025243431996724681361108381501361918787… (a table of numbers)

theorem EG.finish {a b D : ℕ} (h : EG.check EG.cert a b D = true) :
    Facts → Claim (-OfScientific.ofScientific a true D) ∧ ¬Claim (-OfScientific.ofScientific b true D) := fun _ => by
  --> ⊢ Claim (-OfScientific.ofScientific a true D) ∧ ¬Claim (-OfScientific.ofScientific b true D)
  obtain ⟨s, l, u⟩ := EG.check_sound (p := share) (by norm_num [share, EG.cert]) h
  --> s : share ∈ Set.Icc 0 1;  l : dirac share < OfScientific.ofScientific a true D
  --> u : OfScientific.ofScientific b true D < dirac share
  exact ⟨EG.lower s (neg_lt_neg l), EG.upper s (neg_lt_neg u)⟩

theorem main : Facts → Claim (-0.458165293283142893475554…(1300000 characters)) ∧ ¬Claim (-0.458165293283142893475554…(1300000 characters)) :=
  EG.finish (by decide +kernel)
```
